# The pass of BeH + Be → Be + BeH: bounds proved in Lean

## Problem

I want rigorous lower and upper bounds on the total energy, in hartree, at the top of the lowest collinear path for the reaction BeH + Be → Be + BeH. The nuclei stay on a line in the order Be, H, Be, while the two distances between neighbours change continuously from (2.5, 5.5) to (5.5, 2.5) bohr. The quantity is the infimum, over such paths, of the highest ground-state energy on the path. The Hamiltonian is the nonrelativistic Coulomb one, with point nuclei clamped at each geometry, and the energy includes their repulsion.

## Result

The exact value is between -34.613701 and -29.609998. The bounds differ by 14% of the size of the lower one.

## The claim in Lean 4

```lean
import Mathlib

open MeasureTheory

abbrev Space := EuclideanSpace ℝ (Fin 3)

/-- `N` quantum particles: their masses, their potential energy, and a condition on their wave function. -/
structure Particles (N : ℕ) where
  mass : Fin N → ℝ
  potential : (Fin N → Space) → ℝ
  Allowed : ((Fin N → Space) → ℝ) → Prop

def Particles.IsState {N : ℕ} (S : Particles N) (ψ : (Fin N → Space) → ℝ) : Prop :=
  ContDiff ℝ (⊤ : ℕ∞) ψ ∧ HasCompactSupport ψ ∧ S.Allowed ψ ∧ ∫ x, ψ x ^ 2 = 1

noncomputable def kinetic {N : ℕ} (mass : Fin N → ℝ) (ψ : (Fin N → Space) → ℝ)
    (x : Fin N → Space) : ℝ :=
  ∑ i, ∑ k, fderiv ℝ ψ x (Pi.single i (EuclideanSpace.single k 1)) ^ 2 / (2 * mass i)

noncomputable def Particles.energy {N : ℕ} (S : Particles N) (ψ : (Fin N → Space) → ℝ) : ℝ :=
  ∫ x, (kinetic S.mass ψ x + S.potential x * ψ x ^ 2)

noncomputable def Particles.groundEnergy {N : ℕ} (S : Particles N) : ℝ :=
  sInf (S.energy '' {ψ | S.IsState ψ})

/-- The Pauli principle for electrons, of which the first `up` have spin up and the rest spin down. -/
def Pauli {N : ℕ} (up : ℕ) (ψ : (Fin N → Space) → ℝ) : Prop :=
  ∀ i j : Fin N, i ≠ j → (i.val < up ↔ j.val < up) → ∀ x, ψ (x ∘ Equiv.swap i j) = -ψ x

/-- The Coulomb energy of electrons at `x`, among nuclei given as (charge, position). -/
noncomputable def coulomb {N : ℕ} (nuclei : List (ℝ × Space)) (x : Fin N → Space) : ℝ :=
  ∑ i, ((∑ j ∈ Finset.Iio i, 1 / ‖x i - x j‖) - (nuclei.map fun n => n.1 / ‖x i - n.2‖).sum)

/-- The Coulomb repulsion of the nuclei, with each pair counted once. -/
noncomputable def nuclearRepulsion : List (ℝ × Space) → ℝ
  | [] => 0
  | n :: rest => (rest.map fun m => n.1 * m.1 / ‖n.2 - m.2‖).sum + nuclearRepulsion rest

/-- `N` electrons, `up` of them with spin up, among fixed nuclei. -/
noncomputable def molecule (N up : ℕ) (nuclei : List (ℝ × Space)) : Particles N where
  mass _ := 1
  potential x := coulomb nuclei x + nuclearRepulsion nuclei
  Allowed := Pauli up

/-- The same particles, with a further condition on their wave function. -/
def Particles.restrict {N : ℕ} (S : Particles N) (P : ((Fin N → Space) → ℝ) → Prop) : Particles N :=
  { S with Allowed := fun ψ => S.Allowed ψ ∧ P ψ }

/-- The same particles, with `V` added to their potential energy. -/
def Particles.perturb {N : ℕ} (S : Particles N) (V : (Fin N → Space) → ℝ) : Particles N :=
  { S with potential := fun x => S.potential x + V x }

/-- The energy levels, by the min-max principle. They are counted from 0, with multiplicity. -/
noncomputable def Particles.level {N : ℕ} (S : Particles N) (k : ℕ) : ℝ :=
  sInf {E | ∃ ψ : Fin (k + 1) → (Fin N → Space) → ℝ, ∀ c : Fin (k + 1) → ℝ, ∑ a, c a ^ 2 = 1 →
    S.IsState (∑ a, c a • ψ a) ∧ S.energy (∑ a, c a • ψ a) ≤ E}

noncomputable def mean {N : ℕ} (f ψ : (Fin N → Space) → ℝ) : ℝ :=
  ∫ x, f x * ψ x ^ 2

/-- The value of `A` in the ground state, or its least value if there are several: the lower limit of
`A ψ` as the energy of `ψ` tends to the lowest. -/
noncomputable def Particles.groundValue {N : ℕ} (S : Particles N) (A : ((Fin N → Space) → ℝ) → ℝ) : ℝ :=
  sSup {a | ∃ ε > 0, ∀ ψ, S.IsState ψ → S.energy ψ ≤ S.groundEnergy + ε → a ≤ A ψ}

/-- The least height that `f` must reach on a continuous path from `a` to `b` within `D`. -/
noncomputable def mountainPass {X : Type} [TopologicalSpace X] (f : X → ℝ) (D : Set X) (a b : X) : ℝ :=
  sInf {height | JoinedIn {x ∈ D | f x ≤ height} a b}

noncomputable def energyAt (r : ℝ × ℝ) : ℝ :=
  (molecule 9 5 [(4, !₂[0, 0, -r.1]), (1, !₂[0, 0, 0]), (4, !₂[0, 0, r.2])]).groundEnergy

noncomputable def quantity : ℝ :=
  mountainPass energyAt {r | 0 < r.1 ∧ 0 < r.2} (2.5, 5.5) (5.5, 2.5)

def Claim (bound : ℝ) : Prop :=
  bound ≤ quantity
```

## Numerical facts

These assertions were checked in ball arithmetic. The proof assumes them, as the proposition `Facts` about exact real numbers, with their definitions in the namespace `Numerics`. A body of `...` stands for an array in the certificate.

```python
bits = 320
def mc(t: Nat, k: Nat) -> Real: ...
def ma(t: Nat, k: Nat) -> Real: ...
def uc(k: Nat) -> Real: ...
def ua(k: Nat) -> Real: ...
def par(k: Nat) -> Real: ...
def ph(k: Nat, n: Nat) -> Real: ...
def X(k: Nat) -> Real: ...
def Z(k: Nat) -> Real: ...
def dims(k: Nat) -> Nat: ...
def cp(k: Nat, l: Nat) -> Real: ...
def tc(k: Nat, l: Nat) -> Real: ...
def ta(k: Nat, l: Nat) -> Real: ...
def tu(k: Nat) -> Real: ...
def ba(k: Nat) -> Real: ...
def bz(g: Nat, k: Nat) -> Real: ...
def co(g: Nat, k: Nat, p: Nat) -> Real: ...
def nn(a: Real) -> Real:
    return sqrt(pi/a)**3
def rd(a: Real, b: Real) -> Real:
    return a*b/(a+b)
def kk(a: Real, u: Real, b: Real, v: Real) -> Real:
    return exp(-rd(a,b)*(u-v)**2)
def cc(a: Real, u: Real, b: Real, v: Real) -> Real:
    return (a*u+b*v)/(a+b)
def ov(a: Real, u: Real, b: Real, v: Real) -> Real:
    return nn(a+b)*kk(a,u,b,v)
def sc(s: Real) -> Real:
    return 1/sqrt(s+0.000000000001)
def p1(k: Nat, j: Nat) -> Real:
    return real((j+1)//4)*cp(k,0)
def p2(k: Nat, j: Nat) -> Real:
    return real((j+1)%4)*cp(k,1)
def bn(j: Nat) -> Real:
    return real(1) if j==0 else (-real(3) if j==1 else (real(3) if j==2 else -real(1)))
def xc(k: Nat, j: Nat) -> Real:
    return -bn((j+1)//4)*bn((j+1)%4)*kk(p1(k,j),-2.5,p2(k,j),5.5)
def xa(k: Nat, j: Nat) -> Real:
    return p1(k,j)+p2(k,j)
def xu(k: Nat, j: Nat) -> Real:
    return cc(p1(k,j),-2.5,p2(k,j),5.5)
def yc(k: Nat, j: Nat, l: Nat) -> Real:
    return xc(k,j)*tc(k,l)*kk(xa(k,j),xu(k,j),ta(k,l),tu(l))
def ya(k: Nat, j: Nat, l: Nat) -> Real:
    return xa(k,j)+ta(k,l)
@table(12,15,6)
def yu(k: Nat, j: Nat, l: Nat) -> Real:
    return cc(xa(k,j),xu(k,j),ta(k,l),tu(l))
def wt(k: Nat) -> Real:
    return mc(0,k)/nn(4*ma(0,k))
@table(12,15,6)
def vc(k: Nat, j: Nat, l: Nat) -> Real:
    return wt(k)*(yc(k,j,l)*nn(2*ma(0,k)+ya(k,j,l)))
@table(12,15,6)
def va(k: Nat, j: Nat, l: Nat) -> Real:
    return rd(2*ma(0,k),ya(k,j,l))
@table(12,15)
def wc(k: Nat, j: Nat) -> Real:
    return -wt(k)/2*(xc(k,j)*nn(4*ma(0,k)+xa(k,j)))
@table(12,15)
def wa(k: Nat, j: Nat) -> Real:
    return rd(4*ma(0,k),xa(k,j))
@table(12,15)
def wu(k: Nat, j: Nat) -> Real:
    return xu(k,j)
def ct(k: Nat) -> Real:
    return sum(sum(sum(yc(k,j,l)*tc(k,n)*ov(ya(k,j,l),yu(k,j,l),ta(k,n),tu(n)) for n in range(6)) for l in range(6)) for j in range(15))
assert all(0<cp(k,0) and 0<cp(k,1) and 0<=mc(0,k) and all(0<xa(k,j) for j in range(15)) and all(0<ta(k,l) for l in range(6)) for k in range(12))
nx = dims(0)
nz = dims(1)
NN = nz*nx
ep = par(0)
mu = par(1)
assert 1<nx and 0<nz and 0<ep and ep<0.5 and X(0)==0 and 2900<=X(nx) and Z(0)<=-2900 and 2900<=Z(nz)
assert all(0<=X(i) and X(i)<X(i+1) for i in range(nx)) and all(Z(j)<Z(j+1) for j in range(nz))
assert all(all(abs(wu(k,j))<=900 and 0<=wa(k,j) and all(abs(yu(k,j,l))<=900 and 0<=va(k,j,l) for l in range(6)) for j in range(15)) for k in range(12))
assert mu+9*sc(4000000)<=sum(sum(min(wc(k,j),0)*exp(-wa(k,j)*4000000)+sum(min(vc(k,j,l),0)*exp(-va(k,j,l)*4000000) for l in range(6)) for j in range(15)) for k in range(12))
@table(nx)
def mx(i: Nat) -> Real:
    return (X(i+1)**2-X(i)**2)/2
@table(nz)
def mz(j: Nat) -> Real:
    return Z(j+1)-Z(j)
@table(nx)
def xm(i: Nat) -> Real:
    return (X(i+1)**2+X(i)**2)/2
@table(nz)
def zm(j: Nat) -> Real:
    return (Z(j+1)+Z(j))/2
def lo(i: Nat, j: Nat, u: Real) -> Real:
    return X(i)**2+max(0,max(Z(j)-u,u-Z(j+1)))**2
def hi(i: Nat, j: Nat, u: Real) -> Real:
    return X(i+1)**2+max(u-Z(j),Z(j+1)-u)**2
def af(i: Nat, j: Nat, e: Nat, u: Real, s: Real, f: Real, b: Real) -> Real:
    return f+b*(xm(i)+(zm(j)-u)**2+mz(j)**2/12-s) if e==0 else (b if e==1 else 2*b*(zm(j)-u))
def tg(i: Nat, j: Nat, e: Nat, c: Real, a: Real, u: Real) -> Real:
    s=(lo(i,j,u)+hi(i,j,u))/2
    f=c*exp(-a*s)
    return af(i,j,e,u,s,f,-a*f)
def ch(i: Nat, j: Nat, e: Nat, c: Real, a: Real, u: Real) -> Real:
    s=lo(i,j,u)
    t=hi(i,j,u)
    f=c*exp(-a*s)
    return af(i,j,e,u,s,f,(c*exp(-a*t)-f)/(t-s))
def gm(i: Nat, j: Nat, e: Nat, c: Real, a: Real, u: Real) -> Real:
    return tg(i,j,e,c,a,u) if 0<c else ch(i,j,e,c,a,u)
def cm(i: Nat, j: Nat, e: Nat, c: Real, u: Real) -> Real:
    s=lo(i,j,u)
    t=hi(i,j,u)
    return af(i,j,e,u,s,c*sc(s),(c*sc(t)-c*sc(s))/(t-s))
@table(12,15,7)
def qqc(k: Nat, n: Nat, l: Nat) -> Real:
    return vc(k,n,l) if l<6 else wc(k,n)
@table(12,15,7)
def qqa(k: Nat, n: Nat, l: Nat) -> Real:
    return va(k,n,l) if l<6 else wa(k,n)
@table(12,15,7)
def qqu(k: Nat, n: Nat, l: Nat) -> Real:
    return yu(k,n,l) if l<6 else wu(k,n)
@table(nx+1)
def qqX(i: Nat) -> Real:
    return X(i)**2
@table(nz,12,15,7)
def qql(j: Nat, k: Nat, n: Nat, l: Nat) -> Real:
    return max(0,max(Z(j)-qqu(k,n,l),qqu(k,n,l)-Z(j+1)))**2
@table(nz,12,15,7)
def qqh(j: Nat, k: Nat, n: Nat, l: Nat) -> Real:
    return max(qqu(k,n,l)-Z(j),Z(j+1)-qqu(k,n,l))**2
@table(nx,3)
def qqx(i: Nat, t: Nat) -> Real:
    return qqX(i) if t==0 else (qqX(i+1) if t==1 else (qqX(i)+qqX(i+1))/2)
@table(nz,12,15,7,3)
def qqz(j: Nat, k: Nat, n: Nat, l: Nat, t: Nat) -> Real:
    return qql(j,k,n,l) if t==0 else (qqh(j,k,n,l) if t==1 else (qql(j,k,n,l)+qqh(j,k,n,l))/2)
@table(nx,12,15,7,3)
def qqe(i: Nat, k: Nat, n: Nat, l: Nat, t: Nat) -> Real:
    return qqc(k,n,l)*exp(-qqa(k,n,l)*qqx(i,t))
@table(nz,12,15,7,3)
def qqf(j: Nat, k: Nat, n: Nat, l: Nat, t: Nat) -> Real:
    return exp(-qqa(k,n,l)*qqz(j,k,n,l,t))
def qqt(i: Nat, j: Nat, e: Nat, k: Nat, n: Nat, l: Nat) -> Real:
    f=qqe(i,k,n,l,2)*qqf(j,k,n,l,2)
    return af(i,j,e,qqu(k,n,l),qqx(i,2)+qqz(j,k,n,l,2),f,-qqa(k,n,l)*f)
def qqs(i: Nat, j: Nat, e: Nat, k: Nat, n: Nat, l: Nat) -> Real:
    s=qqx(i,0)+qqz(j,k,n,l,0)
    f=qqe(i,k,n,l,0)*qqf(j,k,n,l,0)
    return af(i,j,e,qqu(k,n,l),s,f,(qqe(i,k,n,l,1)*qqf(j,k,n,l,1)-f)/(qqx(i,1)+qqz(j,k,n,l,1)-s))
def qqg(i: Nat, j: Nat, e: Nat, k: Nat, n: Nat, l: Nat) -> Real:
    return qqt(i,j,e,k,n,l) if 0<qqc(k,n,l) else qqs(i,j,e,k,n,l)
@table(nx,nz,3)
def cf(i: Nat, j: Nat, e: Nat) -> Real:
    return cm(i,j,e,-4,-2.5)+cm(i,j,e,-1,0)+cm(i,j,e,-4,5.5)+sum(sum(qqg(i,j,e,k,n,6)+sum(qqg(i,j,e,k,n,l) for l in range(6)) for n in range(15)) for k in range(12))
def os(i: Nat, j: Nat) -> Real:
    return abs(cf(i,j,1))*(mx(i)+mz(j)**2/6)+abs(cf(i,j,2))*(mz(j)/2)
def hh(i: Nat, j: Nat) -> Real:
    return max(X(i+1)-X(i),mz(j))
def u0(m: Nat, i: Nat, j: Nat) -> Real:
    return cf(i,j,0)-mu+0.4999*real(m)/X(i+1)**2
def dn(m: Nat, i: Nat, j: Nat) -> Real:
    return ep/2*(1.5/hh(i,j))**2+u0(m,i,j)-os(i,j)
assert all(all(all(0<dn(m,i,j) for m in range(2)) for j in range(nz)) for i in range(nx))
def rr(i: Nat) -> Real:
    return 0.5 if i==0 else 0.5-X(i)**2*log(X(i+1)/X(i))/(2*mx(i))
def ll(i: Nat) -> Real:
    return X(i+1)**2*log(X(i+1)/X(i))/(2*mx(i))-0.5
def kx(i: Nat) -> Real:
    return 1/(rr(i)+ll(i+1)) if i+1<nx else 0
def kz(j: Nat) -> Real:
    return 1/(mz(j)/2+mz(j+1)/2) if j+1<nz else 0
def ex(n: Nat) -> Real:
    return (0.4999-ep/2)*mz(n//nx)*kx(n%nx)
def ez(n: Nat) -> Real:
    return (0.4999-ep/2)*mx(n%nx)*kz(n//nx)
def ms(n: Nat) -> Real:
    return mx(n%nx)*mz(n//nx)
def dg(m: Nat, n: Nat) -> Real:
    return ms(n)*(u0(m,n%nx,n//nx)-os(n%nx,n//nx)**2/dn(m,n%nx,n//nx))
def AA(m: Nat, n: Nat, k: Nat) -> Real:
    return (dg(m,n)+ex(n)+ez(n)+(ex(n-1) if 1<=n else 0)+(ez(n-nx) if nx<=n else 0) if k==0 else 0)-(ex(n) if k==1 else 0)-(ez(n) if k==nx else 0)
@table(2,NN,nx+2)
def LU(m: Nat, n: Nat, k: Nat) -> Real:
    j=0 if k==nx+1 else k
    v=AA(m,n,j) if n==0 else AA(m,n,j)-sum(LU(m,n-1-d,d+1)*LU(m,n-1-d,j+d+1)*LU(m,n-1-d,nx+1) for d in range(min(n,nx-j)))
    return 1/v if k==nx+1 else v
def pm(m: Nat, n: Nat, k: Nat) -> Real:
    return ph(k,n)*ms(n) if m==0 else 0
@table(2,NN,4)
def BB(m: Nat, n: Nat, k: Nat) -> Real:
    return pm(m,n,k) if n==0 else pm(m,n,k)-sum(LU(m,n-1-d,d+1)*BB(m,n-1-d,k)/LU(m,n-1-d,0) for d in range(min(n,nx)))
@table(2,NN,4,4)
def GG(m: Nat, n: Nat, a: Nat, b: Nat) -> Real:
    return (real(1) if a==b else real(0)) if n==0 else GG(m,n-1,a,b)-sum(GG(m,n-1,a,c)*BB(m,n-1,c) for c in range(4))*sum(GG(m,n-1,b,c)*BB(m,n-1,c) for c in range(4))/(LU(m,n-1,0)+sum(sum(GG(m,n-1,c,d)*BB(m,n-1,d) for d in range(4))*BB(m,n-1,c) for c in range(4)))
assert all(all(LU(m,n,0)!=0 and 0<LU(m,n,0)+sum(sum(GG(m,n,c,d)*BB(m,n,d) for d in range(4))*BB(m,n,c) for c in range(4)) for n in range(NN)) for m in range(2))
def nr(k: Nat) -> Real:
    return sum(ph(k,n)**2*ms(n) for n in range(NN))
assert all(0<nr(k) for k in range(4))
assert -34.6137<=show(3.6+4/5.5+9*mu-2*sum(nr(k) for k in range(4))-sum(wt(k)*ct(k)/2 for k in range(12)))
def gr(n: Nat) -> Real:
    return 0.0000001*(exp(real(n)*0.00002)-1)
def nt(t: Nat) -> Nat:
    return 12 if t==0 else 28
assert all(all(0<=mc(t,k) and 0<ma(t,k) for k in range(nt(t))) and sum(mc(t,k)/ma(t,k) for k in range(nt(t)))*2<=gr(1300000) and all(sum(mc(t,k)*exp(-ma(t,k)*gr(n)**2) for k in range(nt(t)))*(gr(n+1)+(0.001001 if t==2 else 0.000001))<=1 for n in range(1300000)) for t in range(3))
assert all(0<=uc(k) and 0<=ua(k) for k in range(40)) and ua(0)==0 and 1<=gr(1300000) and sc(gr(1300000)**2)<=uc(0) and all(sc(gr(n)**2)<=sum(uc(k)*exp(-ua(k)*gr(n+1)**2) for k in range(40)) for n in range(1300000))
@table(26,26)
def pa(p: Nat, q: Nat) -> Real:
    return ba(p)+ba(q)
@table(16,26,26)
def pk(g: Nat, p: Nat, q: Nat) -> Real:
    return kk(ba(p),bz(g,p),ba(q),bz(g,q))
@table(16,26,26)
def pu(g: Nat, p: Nat, q: Nat) -> Real:
    return cc(ba(p),bz(g,p),ba(q),bz(g,q))
@table(16,26,26)
def SS(g: Nat, p: Nat, q: Nat) -> Real:
    return ov(ba(p),bz(g,p),ba(q),bz(g,q))
def TT(g: Nat, p: Nat, q: Nat) -> Real:
    return SS(g,p,q)*rd(ba(p),ba(q))*(6-4*rd(ba(p),ba(q))*(bz(g,p)-bz(g,q))**2)
@table(16,5,26)
def GS(g: Nat, k: Nat, r: Nat) -> Real:
    return co(g,k,r)-sum((sum(sum(co(g,k,p)*GS(g,l,q)*SS(g,p,q) for q in range(26)) for p in range(26))/sum(sum(GS(g,l,p)*GS(g,l,q)*SS(g,p,q) for q in range(26)) for p in range(26))*GS(g,l,r) if l<k else 0) for l in range(k))
@table(16,5)
def gn(g: Nat, k: Nat) -> Real:
    return sum(sum(GS(g,k,p)*GS(g,k,q)*SS(g,p,q) for q in range(26)) for p in range(26))
@table(16,5,26)
def CO(g: Nat, k: Nat, p: Nat) -> Real:
    return GS(g,k,p)/sqrt(gn(g,k))
assert all(0<ba(p) for p in range(26)) and all(all(0<gn(g,k) for k in range(5)) for g in range(16))
@table(16,26,26,40)
def qqw(g: Nat, r: Nat, s: Nat, k: Nat) -> Real:
    return uc(k)*pk(g,r,s)*nn(ua(k)+pa(r,s))
def qqE(g: Nat, p: Nat, q: Nat, r: Nat, s: Nat) -> Real:
    return sum(qqw(g,r,s,k)*(pk(g,p,q)*ov(pa(p,q),pu(g,p,q),rd(ua(k),pa(r,s)),pu(g,r,s))) for k in range(40))
@table(16,26,26,26,26)
def qqT(g: Nat, p: Nat, q: Nat, r: Nat, s: Nat) -> Real:
    return qqE(g,p,q,r,s) if p<=q and r<=s else 0
def ER(g: Nat, p: Nat, q: Nat, r: Nat, s: Nat) -> Real:
    return qqT(g,min(p,q),max(p,q),min(r,s),max(r,s))
@table(16,5,5,26,26)
def qqH(g: Nat, c: Nat, d: Nat, p: Nat, q: Nat) -> Real:
    return sum(sum(CO(g,c,r)*CO(g,d,s)*ER(g,p,q,r,s) for s in range(26)) for r in range(26))
def EE(g: Nat, a: Nat, b: Nat, c: Nat, d: Nat) -> Real:
    return sum(sum(CO(g,a,p)*CO(g,b,q)*qqH(g,c,d,p,q) for q in range(26)) for p in range(26))
@table(16)
def E2(g: Nat) -> Real:
    return sum(sum((0 if a==b else EE(g,a%5,a%5,b%5,b%5)-(EE(g,a%5,b%5,b%5,a%5) if a//5==b//5 else 0)) for b in range(9)) for a in range(9))
def NV(g: Nat, t: Nat, p: Nat, q: Nat, u: Real) -> Real:
    return sum(mc(t,k)*(pk(g,p,q)*ov(pa(p,q),pu(g,p,q),ma(t,k),u)) for k in range(nt(t)))
def hp(n: Nat) -> Real:
    return 2.5+real(n)/500
@table(1501,26,26)
def VV(n: Nat, p: Nat, q: Nat) -> Real:
    return 4*NV((n+50)//100,1,p,q,0)+NV((n+50)//100,2,p,q,hp(n))+4*NV((n+50)//100,1,p,q,8)
@table(1501)
def EU(n: Nat) -> Real:
    g=(n+50)//100
    return 0.5001*sum(sum(sum(CO(g,a%5,p)*CO(g,a%5,q)*TT(g,p,q) for q in range(26)) for p in range(26)) for a in range(9))-sum(sum(sum(CO(g,a%5,p)*CO(g,a%5,q)*VV(n,p,q) for q in range(26)) for p in range(26)) for a in range(9))+E2(g)/2+(2+4/(hp(n)-0.001)+4/(7.999-hp(n)))
@table(1501)
def EM(n: Nat) -> Real:
    return EU(0) if n==0 else max(EU(n),EM(n-1))
assert show(EM(1500))<0 and all(EU(n)<=-29.61 for n in range(1501))
```

The certificate's arrays, by value or by size: ba: 26; bz: 16 × 26; co: 16 × 5 × 26; mc: 3 × 32; ma: 3 × 32; uc: 40; ua: 40; par = [0.013, -0.37506641812998615]; ph: 4 × 60372; X: 130; Z: 469; dims = [129, 468]; cp: 12 × 2; tc: 12 × 6; ta: 12 × 6; tu = [-2.5, -2.5, 5.5, 5.5, 0.0, -4.0].

The calls to `show` printed:

```text
[-34.61368027475818613279411 +/- 7.14e-25]
[-29.61003314923726593049262 +/- 3.25e-24]
```

## Proof

Comments that start with `-->` or `/->` are Lean's own output: what is new in the first goal and its hypotheses before the next tactic, apart from very long entries. In them, … is a subterm that hasn't changed since that goal or hypothesis was last shown.

```lean
noncomputable section
open MeasureTheory Real Finset Numerics Filter Topology Function
abbrev Cf := Fin 9 → Space
abbrev e3 (k : Fin 3) : Space := EuclideanSpace.single k 1
def Ki (ψ : Cf → ℝ) (i : Fin 9) (x : Cf) : ℝ := ∑ k, fderiv ℝ ψ x (Pi.single i (e3 k))^2
lemma n3 (x : Space) : ‖x‖^2=x 0^2+x 1^2+x 2^2 := by
  simp [EuclideanSpace.norm_sq_eq,Fin.sum_univ_three]
section
variable {α : Type} [MeasureSpace α] {f g : α → ℝ} {a b : ℝ}
structure HI (f : α → ℝ) (a : ℝ) : Prop where
  i : Integrable f
  e : ∫ x, f x=a
lemma MeasureTheory.Integrable.hI (h : Integrable f) : HI f (∫ x, f x) := ⟨h,rfl⟩
lemma HI.add (h : HI f a) (k : HI g b) : HI (fun x => f x+g x) (a+b) := ⟨h.i.add k.i,by rw [integral_add h.i k.i,h.e,k.e]⟩
lemma HI.sub (h : HI f a) (k : HI g b) : HI (fun x => f x-g x) (a-b) := ⟨h.i.sub k.i,by rw [integral_sub h.i k.i,h.e,k.e]⟩
lemma HI.mul (h : HI f a) (c : ℝ) : HI (fun x => c*f x) (c*a) := ⟨h.i.const_mul c,by rw [integral_const_mul,h.e]⟩
lemma HI.sum {ι : Type} (s : Finset ι) {f : ι → α → ℝ} {a : ι → ℝ} (h : ∀ i∈s, HI (f i) (a i)) : HI (fun x => ∑ i∈s, f i x) (∑ i∈s,a i) := …  -- left out, as it's much like another proof
lemma HI.le (h : HI f a) (k : HI g b) (l : ∀ x, f x≤ g x) : a≤ b := h.e ▸ k.e ▸ integral_mono h.i k.i l
lemma HI.pos (h : HI f a) (l : ∀ x, 0≤ f x) : 0≤ a := h.e ▸ integral_nonneg l
lemma HI.cg (h : HI f a) (l : ∀ x, f x=g x) (e : a=b) : HI g b := funext l ▸ e ▸ h
end
section
variable {E : Type} [NormedAddCommGroup E] [NormedSpace ℝ E] {f : E → ℝ}
lemma lineD (h : Differentiable ℝ f) (x v : E) : HasDerivAt (fun t : ℝ => f (x+t•v)) (fderiv ℝ f x v) 0 := (h x).hasFDerivAt.hasLineDerivAt v
structure Sm (f : E → ℝ) : Prop where
  d : ContDiff ℝ 1 f
  s : HasCompactSupport f
lemma Sm.c (h : Sm f) : Continuous f := h.d.continuous
lemma Sm.df (h : Sm f) : Differentiable ℝ f := h.d.differentiable one_ne_zero
lemma Sm.cd (h : Sm f) : Continuous (fderiv ℝ f) := h.d.continuous_fderiv one_ne_zero
lemma csq (h : HasCompactSupport f) : HasCompactSupport fun x => f x^2 := h.comp_left (g:=fun t : ℝ => t^2) (by simp)
variable [MeasureSpace E] [BorelSpace E] [IsFiniteMeasureOnCompacts (volume : Measure E)]
lemma Sm.w (h : Sm f) {W : E → ℝ} (c : Continuous W) : Integrable fun x => W x*f x^2 := (c.mul (h.c.pow 2)).integrable_of_hasCompactSupport (csq h.s).mul_left
lemma Sm.sq (h : Sm f) : Integrable fun x => f x^2 := by simpa using h.w (W:=fun _ => 1) continuous_const
lemma Sm.k (h : Sm f) (v : Fin 3 → E) : Integrable fun x => ∑ k, fderiv ℝ f x (v k)^2 := integrable_finset_sum _ fun k _ =>
  ((h.cd.clm_apply continuous_const).pow 2).integrable_of_hasCompactSupport (csq (h.s.fderiv_apply ℝ (v k)))
end
lemma Sm.ki {ψ : Cf → ℝ} (h : Sm ψ) (i) : Integrable (Ki ψ i) := h.k _
lemma ibp {F G : Cf → ℝ} (h : Sm F) (v : Cf) (d : ∀ x, HasDerivAt (fun t : ℝ => F (x+t•v)) (G x) 0) : HI G 0 := by
  have i : Integrable fun x => fderiv ℝ F x v := (h.cd.clm_apply continuous_const).integrable_of_hasCompactSupport (h.s.fderiv_apply ℝ v)
  refine i.hI.cg (fun x => (lineD h.df x v).unique (d x)) ?_
  --> ⊢ ∫ (x : Cf), (fderiv ℝ F x) v = 0
  simpa using integral_mul_fderiv_eq_neg_fderiv_mul_of_integrable (μ:=volume) (f:=fun _ => (1:ℝ)) (g:=F) (v:=v) (by simp) (by simpa using i) (by simpa using h.c.integrable_of_hasCompactSupport h.s) (by simp) (fun x _ => h.df x)
lemma hardy0 {ψ : Cf → ℝ} (h : Sm ψ) (i) (y : Cf → Space) (c : ContDiff ℝ 1 y) (hy : ∀ x (t : ℝ) (v : Space), y (x+t•(Pi.single i v : Cf))=y x+t•v) (e : ℝ) (he : 0< e) :
    ∃ a, HI (fun x => (‖y x‖^2+e)⁻¹*ψ x^2) a ∧ a≤4*∫ x,Ki ψ i x := by
  have q x : 0<‖y x‖^2+e := by positivity
  have cq : ContDiff ℝ 1 fun x => ‖y x‖^2+e := (c.norm_sq ℝ).add contDiff_const
  have A (k : Fin 3) : HI (fun x => 2*ψ x*fderiv ℝ ψ x (Pi.single i (e3 k))*y x k*(‖y x‖^2+e)⁻¹+ψ x^2*((‖y x‖^2+e)⁻¹-2*y x k^2*(‖y x‖^2+e)⁻¹^2)) 0 := by
    refine ibp (F:=fun x => ψ x^2*(y x k/(‖y x‖^2+e))) ⟨(h.d.pow 2).mul ((contDiff_euclidean.1 c k).div cq fun x => (q x).ne'),(csq h.s).mul_right⟩ (Pi.single i (e3 k)) fun x => ?_
    --> x : Cf
    --> ⊢ HasDerivAt (fun t => ψ (x + t • Pi.single i (e3 k)) ^ 2 * ((y (x + t • Pi.single i (e3 k))).ofLp k / (‖y (x + t • Pi.single i (e3 k))‖ ^ 2 + e))) (… + …) 0
    have d := hasDerivAt_id' (0:ℝ)
    --> d : HasDerivAt (fun x => x) 1 0
    have := ((lineD h.df x (Pi.single i (e3 k))).fun_pow 2).fun_mul ((d.const_add (y x k)).fun_div (((d.smul_const (e3 k)).const_add (y x)).norm_sq.add_const e) (by positivity))
    simp only [hy]
    --> ⊢ HasDerivAt (fun t => ψ (x + t • Pi.single i (e3 k)) ^ 2 * ((y x + t • e3 k).ofLp k / (‖y x + t • e3 k‖ ^ 2 + e))) … 0
    refine (this.congr_deriv ?_).congr_of_eventuallyEq (.of_forall fun t => by simp)
    --> ⊢ ↑2 * ψ (x + 0 • Pi.single i (e3 k)) ^ (2 - 1) * (fderiv ℝ ψ x) (Pi.single i (e3 k)) * (((y x).ofLp k + 0) / (‖y x + 0 • e3 k‖ ^ 2 + e)) + ψ (x + 0 • Pi.single i (e3 k)) ^ 2 * ((1 * (‖y x + 0 • e3 k‖ ^ 2 + e) - ((y x).ofLp k + 0) * (2 * inner ℝ (y x + 0 • e3 k) (1 • e3 k))) / (‖y x + 0 • e3 k‖ ^ 2 + e) ^ 2) = … + …
    have := q x
    --> this : 0 < ‖y x‖ ^ 2 + e
    simp [EuclideanSpace.inner_single_right]; /-> ⊢ … * ((y x).ofLp k / (‖y x‖ ^ 2 + e)) + ψ x ^ 2 * ((‖y x‖ ^ 2 + e - (y x).ofLp k * (2 * (y x).ofLp k)) / (‖y x‖ ^ 2 + e) ^ 2) = 2 * ψ x * (fderiv ℝ ψ x) (Pi.single i (e3 k)) * (y x).ofLp k * (‖y x‖ ^ 2 + e)⁻¹ + ψ x ^ 2 * ((‖y x‖ ^ 2 + e)⁻¹ - 2 * (y x).ofLp k ^ 2 * ((‖y x‖ ^ 2 + e) ^ 2)⁻¹) -/ field_simp
  have I := (h.w (W:=fun x => (‖y x‖^2+e)⁻¹) (cq.continuous.inv₀ fun x => (q x).ne')).hI
  --> I : HI (fun x => (‖y x‖ ^ 2 + e)⁻¹ * ψ x ^ 2) (∫ (x : Cf), (‖y x‖ ^ 2 + e)⁻¹ * ψ x ^ 2)
  refine ⟨_,I,(I.le (((h.ki i).hI.mul 4).add ((HI.sum univ fun k _ => A k).mul 2)) fun x => ?_).trans (by simp)⟩
  --> x : Cf
  --> ⊢ (‖y x‖ ^ 2 + e)⁻¹ * ψ x ^ 2 ≤ 4 * Ki ψ i x + 2 * ∑ i_1, (2 * ψ x * (fderiv ℝ ψ x) (Pi.single i (e3 i_1)) * (y x).ofLp i_1 * (‖y x‖ ^ 2 + e)⁻¹ + ψ x ^ 2 * ((‖y x‖ ^ 2 + e)⁻¹ - 2 * (y x).ofLp i_1 ^ 2 * (‖y x‖ ^ 2 + e)⁻¹ ^ 2))
  have B : (y x 0^2+y x 1^2+y x 2^2)*(‖y x‖^2+e)⁻¹^2≤(‖y x‖^2+e)⁻¹ := by
    rw [←n3]; have := q x; field_simp; /-> this : 0 < ‖y x‖ ^ 2 + e  ⊢ ‖y x‖ ^ 2 ≤ ‖y x‖ ^ 2 + e -/ linarith
  generalize (‖y x‖^2+e)⁻¹=w at *
  --> w : ℝ;  B : ((y x).ofLp 0 ^ 2 + (y x).ofLp 1 ^ 2 + (y x).ofLp 2 ^ 2) * w ^ 2 ≤ w
  --> ⊢ w * ψ x ^ 2 ≤ 4 * Ki ψ i x + 2 * ∑ i_1, (… * w + ψ x ^ 2 * (w - 2 * (y x).ofLp i_1 ^ 2 * w ^ 2))
  have C : 0≤∑ k,(2*fderiv ℝ ψ x (Pi.single i (e3 k))+ψ x*y x k*w)^2 := by positivity
  simp only [Ki,Fin.sum_univ_three] at C ⊢
  --> C : 0 ≤ (2 * (fderiv ℝ ψ x) (Pi.single i (e3 0)) + ψ x * (y x).ofLp 0 * w) ^ 2 + (2 * (fderiv ℝ ψ x) (Pi.single i (e3 1)) + ψ x * (y x).ofLp 1 * w) ^ 2 + (2 * (fderiv ℝ ψ x) (Pi.single i (e3 2)) + ψ x * (y x).ofLp 2 * w) ^ 2
  --> ⊢ (long)
  linarith [mul_le_mul_of_nonneg_left B (sq_nonneg (ψ x))]
lemma sc_eq (s) : sc s=1/√(s+1e-12) := by unfold sc; /-> ⊢ 1 / √(s + 1e-12) = 1 / √(s + 1e-12) -/ norm_num
lemma sc_pos {s} (h : 0≤ s) : 0< sc s := by rw [sc_eq]; /-> ⊢ 0 < 1 / √(s + 1e-12) -/ positivity
lemma sc_lo {r : ℝ} (h : 0≤ r) : 1/(r+1e-6)≤ sc (r^2) := by
  rw [sc_eq]; apply one_div_le_one_div_of_le (by positivity); apply sqrt_le_iff.2; /-> ⊢ 0 ≤ r + 1e-6 ∧ r ^ 2 + 1e-12 ≤ (r + 1e-6) ^ 2 -/ constructor <;> nlinarith
lemma sc_anti {s t} (h : 0≤ s) (k : s≤ t) : sc t≤ sc s := by simp only [sc_eq]; /-> ⊢ 1 / √(t + 1e-12) ≤ 1 / √(s + 1e-12) -/ gcongr
def sf (x : Space) := sc (‖x‖^2)
@[fun_prop] lemma sf_c : Continuous sf := by
  unfold sf; simp only [sc_eq]; /-> ⊢ Continuous fun x => 1 / √(‖x‖ ^ 2 + 1e-12) -/ exact continuous_const.div (by fun_prop) fun x => by positivity
lemma sf_err {x : Space} (h : x≠0) : |1/‖x‖-sf x|≤1e-6*(‖x‖^2)⁻¹ := by
  have p := norm_pos_iff.2 h
  --> p : 0 < ‖x‖
  unfold sf; generalize ‖x‖=r at *
  --> r : ℝ;  p : 0 < r  ⊢ |1 / r - sc (r ^ 2)| ≤ 1e-6 * (r ^ 2)⁻¹
  have a : sc (r^2)≤1/r := by rw [sc_eq]; /-> ⊢ 1 / √(r ^ 2 + 1e-12) ≤ 1 / r -/ exact one_div_le_one_div_of_le p (le_sqrt_of_sq_le (by linarith))
  have b : 1/r≤1/(r+1e-6)+1e-6*(r^2)⁻¹ := by field_simp; /-> ⊢ r * (r + 1e-6) ≤ r ^ 2 + 1e-6 * (r + 1e-6) -/ nlinarith
  rw [abs_of_nonneg (by linarith)]; /-> ⊢ 1 / r - sc (r ^ 2) ≤ 1e-6 * (r ^ 2)⁻¹ -/ linarith [sc_lo p.le]
def Near (f : Cf → ℝ) (e : ℝ) := ∃ a, HI f a ∧ |a|≤ e
lemma Near.sum {ι : Type} (s : Finset ι) {f : ι → Cf → ℝ} {e : ι → ℝ} (h : ∀ i∈s, Near (f i) (e i)) : Near (fun x => ∑ i∈s,f i x) (∑ i∈s,e i) := by
  choose! a h k using h
  --> a : ι → ℝ;  h : ∀ i ∈ s, HI (f i) (a i);  k : ∀ i ∈ s, |a i| ≤ e i
  exact ⟨_,HI.sum s h,(abs_sum_le_sum_abs _ _).trans (sum_le_sum k)⟩
lemma hardy {ψ : Cf → ℝ} (h : Sm ψ) (i) (y : Cf → Space) (c : ContDiff ℝ 1 y) (hy : ∀ x (t : ℝ) (v : Space), y (x+t•(Pi.single i v : Cf))=y x+t•v) (z : ∀ᵐ x, y x≠0) :
    Near (fun x => (1/‖y x‖-sf (y x))*ψ x^2) (4e-6*∫ x,Ki ψ i x) := by
  choose a A B using fun n : ℕ => hardy0 h i y c hy (1/(n+1)) (by positivity)
  --> a : ℕ → ℝ;  A : ∀ (n : ℕ), HI (fun x => (‖y x‖ ^ 2 + 1 / (↑n + 1))⁻¹ * ψ x ^ 2) (a n)
  --> B : ∀ (n : ℕ), a n ≤ 4 * ∫ (x : Cf), Ki ψ i x
  have c1 := c.continuous; have c2 := h.c
  --> c1 : Continuous y;  c2 : Continuous ψ
  have L : ∫⁻ x, ENNReal.ofReal ((‖y x‖^2)⁻¹*ψ x^2) ≤ .ofReal (4*∫ x,Ki ψ i x) := by
    refine le_trans (le_of_eq (lintegral_congr_ae ?_)) ((lintegral_liminf_le' (u:=atTop) fun n => (A n).i.aemeasurable.ennreal_ofReal).trans ?_)
    --> ⊢ (fun x => …) =ᵐ[volume] fun a => liminf (fun i => ENNReal.ofReal ((‖y a‖ ^ 2 + 1 / (↑i + 1))⁻¹ * ψ a ^ 2)) atTop
    · filter_upwards [z] with x hx
      --> x : Cf;  hx : y x ≠ 0
      --> ⊢ … = liminf (fun i => ENNReal.ofReal ((‖y x‖ ^ 2 + 1 / (↑i + 1))⁻¹ * ψ x ^ 2)) atTop
      refine (ENNReal.tendsto_ofReal (Tendsto.mul_const _ (Tendsto.inv₀ ?_ (by simpa using hx)))).liminf_eq.symm
      --> ⊢ Tendsto (fun i => ‖y x‖ ^ 2 + 1 / (↑i + 1)) atTop (𝓝 (‖y x‖ ^ 2))
      simpa using tendsto_one_div_add_atTop_nhds_zero_nat.const_add (‖y x‖^2)
    --> ⊢ liminf (fun i => ∫⁻ (a : Cf), ENNReal.ofReal ((‖y a‖ ^ 2 + 1 / (↑i + 1))⁻¹ * ψ a ^ 2)) atTop ≤ …
    · refine liminf_le_of_frequently_le' (.of_forall fun n => ?_)
      --> n : ℕ  ⊢ ∫⁻ (a : Cf), ENNReal.ofReal ((‖y a‖ ^ 2 + 1 / (↑n + 1))⁻¹ * ψ a ^ 2) ≤ …
      rw [←ofReal_integral_eq_lintegral_ofReal (A n).i (.of_forall fun x => by positivity),(A n).e]
      --> ⊢ ENNReal.ofReal (a n) ≤ ENNReal.ofReal (4 * ∫ (x : Cf), Ki ψ i x)
      exact ENNReal.ofReal_le_ofReal (B n)
  have p : 0≤ᵐ[volume] fun x => (‖y x‖^2)⁻¹*ψ x^2 := .of_forall fun x => by positivity
  have I : Integrable fun x => (‖y x‖^2)⁻¹*ψ x^2 := ⟨Measurable.aestronglyMeasurable (by fun_prop),(hasFiniteIntegral_iff_ofReal p).2 (L.trans_lt ENNReal.ofReal_lt_top)⟩
  rw [←ofReal_integral_eq_lintegral_ofReal I p,ENNReal.ofReal_le_ofReal_iff (by unfold Ki; positivity)] at L
  --> L : ∫ (x : Cf), (‖y x‖ ^ 2)⁻¹ * ψ x ^ 2 ≤ 4 * ∫ (x : Cf), Ki ψ i x
  have b : ∀ᵐ x, ‖(1/‖y x‖-sf (y x))*ψ x^2‖≤1e-6*((‖y x‖^2)⁻¹*ψ x^2) := by
    filter_upwards [z] with x hx
    --> x : Cf;  hx : y x ≠ 0
    rw [norm_mul,norm_of_nonneg (sq_nonneg _),←mul_assoc]; gcongr; /-> ⊢ ‖1 / ‖y x‖ - sf (y x)‖ ≤ 1e-6 * (‖y x‖ ^ 2)⁻¹ -/ exact sf_err hx
  refine ⟨_,((I.const_mul _).mono' (Measurable.aestronglyMeasurable (by fun_prop)) b).hI,(norm_integral_le_of_norm_le (I.const_mul _) b).trans ?_⟩
  --> ⊢ ∫ (x : Cf), 1e-6 * ((‖y x‖ ^ 2)⁻¹ * ψ x ^ 2) ≤ 4e-6 * ∫ (x : Cf), Ki ψ i x
  rw [integral_const_mul]; /-> ⊢ 1e-6 * ∫ (a : Cf), (‖y a‖ ^ 2)⁻¹ * ψ a ^ 2 ≤ 4e-6 * ∫ (x : Cf), Ki ψ i x -/ linarith
def ax (u : ℝ) : Space := !₂[0,0,u]
def VN (r : ℝ×ℝ) (y : Space) := 4*sf (y-ax (-r.1))+sf (y-ax 0)+4*sf (y-ax r.2)
@[fun_prop] lemma VN_c (r) : Continuous (VN r) := by unfold VN; /-> ⊢ Continuous fun y => 4 * sf (y - ax (-r.1)) + sf (y - ax 0) + 4 * sf (y - ax r.2) -/ fun_prop
def NR (r : ℝ×ℝ) := nuclearRepulsion [(4,ax (-r.1)),(1,ax 0),(4,ax r.2)]
def Mo (r : ℝ×ℝ) := molecule 9 5 [(4,ax (-r.1)),(1,ax 0),(4,ax r.2)]
def WS (r : ℝ×ℝ) (x : Cf) := ∑ i,(∑ j∈Iio i,sf (x i-x j)-VN r (x i))+NR r
lemma WS_c (r) : Continuous (WS r) := by unfold WS; /-> ⊢ Continuous fun x => ∑ i, (∑ j < i, sf (x i - x j) - VN r (x i)) + NR r -/ fun_prop
lemma soft {ψ : Cf → ℝ} (h : Sm ψ) (r) : |(Mo r).energy ψ-((∑ i,∫ x,Ki ψ i x)/2+∫ x,WS r x*ψ x^2)|≤8e-5*∑ i,∫ x,Ki ψ i x := by
  have N i u := hardy h i (fun x => x i-ax u) (by fun_prop) (by intros; simp; abel) (by
    --> i : Fin 9;  u : ℝ  ⊢ ∀ᵐ (x : Cf), x i - ax u ≠ 0
    simp only [sub_ne_zero]; /-> ⊢ ∀ᵐ (x : Cf), x i ≠ ax u -/ exact Measure.ae_eval_ne (fun _ : Fin 9 => (volume : Measure Space)) i _)
  --> N : ∀ (i : Fin 9) (u : ℝ), Near (fun x => (1 / ‖x i - ax u‖ - sf (x i - ax u)) * ψ x ^ 2) (4e-6 * ∫ (x : Cf), Ki ψ i x)
  have E i := Near.sum (Iio i) fun j hj => hardy h i (fun x => x i-x j) (by fun_prop) (by intros; simp [(mem_Iio.1 hj).ne]; abel) (by
    --> i j : Fin 9;  hj : j ∈ Iio i  ⊢ ∀ᵐ (x : Cf), x i - x j ≠ 0
    let L : Cf →ₗ[ℝ] Space := (LinearMap.proj i : Cf →ₗ[ℝ] Space)-(LinearMap.proj j : Cf →ₗ[ℝ] Space)
    refine measure_eq_zero_iff_ae_notMem.1 (Measure.addHaar_submodule volume L.ker fun e => ?_)
    --> e : L.ker = ⊤  ⊢ False
    have : Pi.single i (e3 0)∈L.ker := e ▸ trivial
    simp [L,(mem_Iio.1 hj).ne] at this)
  --> E : ∀ (i : Fin 9), Near (fun x => ∑ i_1 < i, (1 / ‖x i - x i_1‖ - sf (x i - x i_1)) * ψ x ^ 2) (∑ i_1 < i, 4e-6 * ∫ (x : Cf), Ki ψ i x)
  choose a A a' using N
  --> a : Fin 9 → ℝ → ℝ
  --> A : ∀ (i : Fin 9) (u : ℝ), HI (fun x => (1 / ‖x i - ax u‖ - sf (x i - ax u)) * ψ x ^ 2) (a i u)
  --> a' : ∀ (i : Fin 9) (u : ℝ), |a i u| ≤ 4e-6 * ∫ (x : Cf), Ki ψ i x
  choose b B b' using E
  --> b : Fin 9 → ℝ
  --> B : ∀ (i : Fin 9), HI (fun x => ∑ i_1 < i, (1 / ‖x i - x i_1‖ - sf (x i - x i_1)) * ψ x ^ 2) (b i)
  --> b' : ∀ (i : Fin 9), |b i| ≤ ∑ i_1 < i, 4e-6 * ∫ (x : Cf), Ki ψ i x
  have := (((HI.sum univ fun i _ => (h.ki i).hI).mul (1/2)).add (h.w (WS_c r)).hI).add (HI.sum univ fun i _ => (B i).sub ((((A i (-r.1)).mul 4).add (A i 0)).add ((A i r.2).mul 4)))
  rw [Particles.energy,(this.cg (g:=fun x => kinetic (Mo r).mass ψ x+(Mo r).potential x*ψ x^2) (fun x => by
    --> x : Fin 9 → Space
    --> ⊢ 1 / 2 * ∑ i, Ki ψ i x + WS r x * ψ x ^ 2 + ∑ i, (∑ i_1 < i, (1 / ‖x i - x i_1‖ - sf (x i - x i_1)) * ψ x ^ 2 - (4 * ((1 / ‖x i - ax (-r.1)‖ - sf (x i - ax (-r.1))) * ψ x ^ 2) + (1 / ‖x i - ax 0‖ - sf (x i - ax 0)) * ψ x ^ 2 + 4 * ((1 / ‖x i - ax r.2‖ - sf (x i - ax r.2)) * ψ x ^ 2))) = kinetic (Mo r).mass ψ x + (Mo r).potential x * ψ x ^ 2
    simp only [kinetic,Mo,molecule,coulomb,WS,NR,VN,Ki,e3,List.map,List.sum_cons,List.sum_nil,←sum_mul,←mul_sum,sum_sub_distrib,sum_add_distrib,div_eq_mul_inv,add_zero]; ring) rfl).e]
  --> ⊢ |((1 / 2 * ∑ i, ∫ (x : Cf), Ki ψ i x) + ∫ (x : Cf), WS r x * ψ x ^ 2) + ∑ i, (b i - (4 * a i (-r.1) + a i 0 + 4 * a i r.2)) - …| ≤ 8e-5 * ∑ i, ∫ (x : Cf), Ki ψ i x
  rw [show ∀ a b c : ℝ,1/2*a+b+c-(a/2+b)=c by intros; ring,mul_sum]
  --> ⊢ |∑ i, (b i - (4 * a i (-r.1) + a i 0 + 4 * a i r.2))| ≤ ∑ i, 8e-5 * ∫ (x : Cf), Ki ψ i x
  refine (abs_sum_le_sum_abs _ _).trans (sum_le_sum fun i _ => ?_)
  --> i : Fin 9;  x✝ : i ∈ univ
  --> ⊢ |b i - (4 * a i (-r.1) + a i 0 + 4 * a i r.2)| ≤ 8e-5 * ∫ (x : Cf), Ki ψ i x
  have p : 0≤∫ x,Ki ψ i x := by unfold Ki; /-> ⊢ 0 ≤ ∫ (x : Cf), ∑ k, (fderiv ℝ ψ x) (Pi.single i (e3 k)) ^ 2 -/ positivity
  have q : (i.val:ℝ)≤9 := by exact_mod_cast i.2.le
  have h1 := b' i; have h2 := a' i (-r.1); have h3 := a' i 0; have h4 := a' i r.2
  --> h1 : |b i| ≤ ∑ i_1 < i, 4e-6 * ∫ (x : Cf), Ki ψ i x;  h2 : |a i (-r.1)| ≤ 4e-6 * ∫ (x : Cf), Ki ψ i x
  --> h3 : |a i 0| ≤ 4e-6 * ∫ (x : Cf), Ki ψ i x;  h4 : |a i r.2| ≤ 4e-6 * ∫ (x : Cf), Ki ψ i x
  simp only [abs_le,sum_const,Fin.card_Iio,nsmul_eq_mul] at h1 h2 h3 h4 ⊢
  --> h1 : -(↑↑i * (4e-6 * ∫ (x : Cf), Ki ψ i x)) ≤ b i ∧ b i ≤ ↑↑i * (4e-6 * ∫ (x : Cf), Ki ψ i x)
  --> h2 : -(4e-6 * ∫ (x : Cf), Ki ψ i x) ≤ a i (-r.1) ∧ a i (-r.1) ≤ 4e-6 * ∫ (x : Cf), Ki ψ i x
  --> h3 : -(4e-6 * ∫ (x : Cf), Ki ψ i x) ≤ a i 0 ∧ a i 0 ≤ 4e-6 * ∫ (x : Cf), Ki ψ i x
  --> h4 : -(4e-6 * ∫ (x : Cf), Ki ψ i x) ≤ a i r.2 ∧ a i r.2 ≤ 4e-6 * ∫ (x : Cf), Ki ψ i x
  --> ⊢ -(8e-5 * ∫ (x : Cf), Ki ψ i x) ≤ … ∧ b i - (4 * a i (-r.1) + a i 0 + 4 * a i r.2) ≤ 8e-5 * ∫ (x : Cf), Ki ψ i x
  constructor <;> linarith [mul_le_mul_of_nonneg_left q p]
lemma stSm {r ψ} (h : (Mo r).IsState ψ) : Sm ψ := ⟨h.1.of_le (by simp),h.2.1⟩
lemma axd (u v) : ‖ax u-ax v‖=|u-v| := by rw [←sqrt_sq (norm_nonneg _),n3]; simp [ax,sqrt_sq_eq_abs]
lemma NR_eq {a b : ℝ} (h : 0< a) (k : 0< b) : NR (a,b)=4/a+4/b+16/(a+b) := by
  simp [NR,nuclearRepulsion,axd,abs_of_pos h,abs_of_pos k,abs_of_neg (show -a-b<0 by linarith)]; /-> ⊢ 4 / a + 4 * 4 / (b + a) + 4 / b = 4 / a + 4 / b + 16 / (a + b) -/ ring
lemma fib {F : Cf → ℝ} {a} (h : HI F a) (i) (p : ∀ x,0≤∫ y,F (update x i y)) : 0≤ a := by
  have m := (volume_preserving_piFinSuccAbove (fun _ : Fin 9 => Space) i).symm
  have I := (m.integrable_comp_emb (MeasurableEquiv.measurableEmbedding _)).2 h.i
  rw [←h.e,←m.integral_comp']
  refine le_of_le_of_eq (integral_nonneg fun z => ?_) (integral_prod_symm _ I).symm
  simpa [Fin.insertNthEquiv] using p (i.insertNth 0 z)
lemma fib0 {F : Cf → ℝ} {a} (h : HI F a) (i) (p : ∀ x,∫ y,F (update x i y)=0) : a=0 := by
  linarith [fib h i fun x => (p x).ge,fib (h.mul (-1)) i fun x => by rw [integral_const_mul,p]; /-> x : Fin 9 → Space  ⊢ 0 ≤ -1 * 0 -/ simp]
lemma Sm.sl {ψ : Cf → ℝ} (h : Sm ψ) (x i) : Sm fun y => ψ (update x i y) :=
  ⟨h.d.comp (contDiff_update 1 x i),h.s.comp_isClosedEmbedding (isClosedEmbedding_update x i)⟩
lemma upd (x : Cf) (i) (t : ℝ) (v y) : update x i y+t•(Pi.single i v : Cf)=update x i (y+t•v) := by
  funext j; /-> j : Fin 9  ⊢ (update x i y + t • Pi.single i v) j = update x i (y + t • v) j -/ by_cases h : j=i <;> simp [h]
lemma Sm.sld {ψ : Cf → ℝ} (h : Sm ψ) (x i y v) : fderiv ℝ ψ (update x i y) (Pi.single i v)=fderiv ℝ (fun y => ψ (update x i y)) y v :=
  (lineD h.df _ _).unique (by simpa only [upd] using lineD (h.sl x i).df y v)
structure Nice {E : Type} [Norm E] [MeasurableSpace E] (f : E → ℝ) : Prop where
  m : Measurable f
  b : ∃ C,∀ x,‖f x‖≤C
  s : ∃ R,∀ x,f x≠0 → ‖x‖≤R
lemma Nice.lp {E : Type} [NormedAddCommGroup E] [ProperSpace E] [MeasureSpace E] [BorelSpace E] [IsFiniteMeasureOnCompacts (volume : Measure E)] {f : E → ℝ} (h : Nice f) (p) : MemLp f p := by
  obtain ⟨m,⟨C,b⟩,R,s⟩ := h
  --> m : Measurable f;  C : ℝ;  b : ∀ (x : E), ‖f x‖ ≤ C;  R : ℝ;  s : ∀ (x : E), f x ≠ 0 → ‖x‖ ≤ R
  exact (HasCompactSupport.intro (isCompact_closedBall (0:E) R) fun x hx => by_contra fun k => hx (by simpa using s x k)).memLp_of_bound m.aestronglyMeasurable C (.of_forall b)
lemma Nice.i2 {f g : Cf → ℝ} (h : Nice f) (k : Nice g) : Integrable fun x => f x*g x := (h.lp 2).integrable_mul (k.lp 2)
lemma Sm.nice {ψ : Cf → ℝ} (h : Sm ψ) : Nice ψ := by
  obtain ⟨R,k⟩ := h.s.isBounded.exists_norm_le
  --> R : ℝ;  k : ∀ x ∈ tsupport ψ, ‖x‖ ≤ R
  exact ⟨h.c.measurable,h.s.exists_bound_of_continuous h.c,R,fun x hx => k x (subset_tsupport _ hx)⟩
def Pr (φ : Space → ℝ) (ψ : Cf → ℝ) (i : Fin 9) (x : Cf) := φ (x i)*∫ y,φ y*ψ (update x i y)
lemma Pr_n {φ ψ} (h : Nice φ) (k : Nice ψ) (i) : Nice (Pr φ ψ i) := by
  have I := memLp_one_iff_integrable.1 (h.lp 1)
  --> I : Integrable φ volume
  obtain ⟨m,⟨C,b⟩,R,s⟩ := h
  --> m : Measurable φ;  C : ℝ;  b : ∀ (x : Space), ‖φ x‖ ≤ C;  R : ℝ;  s : ∀ (x : Space), φ x ≠ 0 → ‖x‖ ≤ R
  obtain ⟨m',⟨D,b'⟩,S,s'⟩ := k
  --> m' : Measurable ψ;  D : ℝ;  b' : ∀ (x : Cf), ‖ψ x‖ ≤ D;  S : ℝ;  s' : ∀ (x : Cf), ψ x ≠ 0 → ‖x‖ ≤ S
  refine ⟨(m.comp (measurable_pi_apply i)).mul (StronglyMeasurable.integral_prod_right' (f:=fun p : Cf×Space => φ p.2*ψ (update p.1 i p.2)) (Measurable.stronglyMeasurable (by fun_prop))).measurable,⟨C*∫ y,‖φ y‖*D,fun x => ?_⟩,max R S,fun x hx => ?_⟩
  --> x : Cf  ⊢ ‖Pr φ ψ i x‖ ≤ C * ∫ (y : Space), ‖φ y‖ * D
  · exact norm_mul_le_of_le (b _) (norm_integral_le_of_norm_le (I.norm.mul_const D) (.of_forall fun y => norm_mul_le_of_le le_rfl (b' _)))
  --> x : Cf;  hx : Pr φ ψ i x ≠ 0  ⊢ ‖x‖ ≤ max R S
  · obtain ⟨y,hy⟩ := exists_ne_zero_of_integral_ne_zero (right_ne_zero_of_mul hx)
    --> y : Space;  hy : φ y * ψ (update x i y) ≠ 0
    refine (pi_norm_le_iff_of_nonempty _).2 fun j => ?_
    --> j : Fin 9  ⊢ ‖x j‖ ≤ max R S
    by_cases e : j=i
    --> e : j = i
    · exact e ▸ le_max_of_le_left (s _ (left_ne_zero_of_mul hx))
    --> e : ¬j = i
    · apply le_max_of_le_right; /-> ⊢ ‖x j‖ ≤ S -/ simpa [e] using (norm_le_pi_norm _ j).trans (s' _ (right_ne_zero_of_mul hy))
lemma Pr_s {φ} (h : Nice φ) (ψ i x) : HI (fun y => Pr φ ψ i (update x i y)*Pr φ ψ i (update x i y)) ((∫ y,φ y^2)*(∫ y,φ y*ψ (update x i y))^2) :=
  ((h.lp 2).integrable_sq.hI.mul _).cg (fun y => by simp [Pr]; ring) (mul_comm _ _)
lemma Pr_t {φ ψ} (h : Nice φ) (k : Sm ψ) (i x) : HI (fun y => Pr φ ψ i (update x i y)*ψ (update x i y)) ((∫ y,φ y*ψ (update x i y))^2) := by
  have : Integrable fun y => φ y*ψ (update x i y) := (h.lp 2).integrable_mul (q:=2) ((k.sl x i).c.memLp_of_hasCompactSupport (k.sl x i).s)
  exact (this.hI.mul _).cg (fun y => by simp [Pr]; ring) (sq _).symm
lemma pauli {φ ψ r} (h : Nice φ) (p : 0<∫ y,φ y^2) (k : (Mo r).IsState ψ) : ∑ i,∫ x,Pr φ ψ i x*ψ x≤2*∫ y,φ y^2 := by
  have s := stSm k
  --> s : Sm ψ
  have n := Pr_n h s.nice
  --> n : ∀ (i : Fin 9), Nice (Pr φ ψ i)
  set N := ∫ y,φ y^2
  --> ⊢ ∑ i, ∫ (x : Cf), Pr φ ψ i x * ψ x ≤ 2 * N
  have A i := ((n i).i2 s.nice).hI
  --> A : ∀ (i : Fin 9), HI (fun x => Pr φ ψ i x * ψ x) (∫ (x : Cf), Pr φ ψ i x * ψ x)
  have B (i j : Fin 9) (e : i.val<5 ↔ j.val<5) : HI (fun x => Pr φ ψ i x*Pr φ ψ j x) (if i=j then N*∫ x,Pr φ ψ i x*ψ x else 0) := by
    have I := ((n i).i2 (n j)).hI
    --> I : HI (fun x => Pr φ ψ i x * Pr φ ψ j x) (∫ (x : Cf), Pr φ ψ i x * Pr φ ψ j x)
    refine ⟨I.i,?_⟩
    --> ⊢ ∫ (x : Cf), Pr φ ψ i x * Pr φ ψ j x = if i = j then N * ∫ (x : Cf), Pr φ ψ i x * ψ x else 0
    split_ifs with q
    --> q : i = j  ⊢ ∫ (x : Cf), Pr φ ψ i x * Pr φ ψ j x = N * ∫ (x : Cf), Pr φ ψ i x * ψ x
    · subst q
      --> e : ↑i < 5 ↔ ↑i < 5;  I : HI (fun x => Pr φ ψ i x * Pr φ ψ i x) (∫ (x : Cf), Pr φ ψ i x * Pr φ ψ i x)
      --> ⊢ ∫ (x : Cf), Pr φ ψ i x * Pr φ ψ i x = N * ∫ (x : Cf), Pr φ ψ i x * ψ x
      exact sub_eq_zero.1 (fib0 (I.sub ((A i).mul N)) i fun x => ((Pr_s h ψ i x).sub ((Pr_t h s i x).mul N)).e.trans (sub_self _))
    --> q : ¬i = j  ⊢ ∫ (x : Cf), Pr φ ψ i x * Pr φ ψ j x = 0
    · refine fib0 I i fun x => ?_
      --> x : Fin 9 → Space  ⊢ ∫ (y : Space), Pr φ ψ i (update x i y) * Pr φ ψ j (update x i y) = 0
      let F := fun y z => φ y*(φ z*ψ (update (update x i y) j z))
      have J := memLp_one_iff_integrable.1 (h.lp 1)
      --> J : Integrable φ volume
      obtain ⟨C,b⟩ := s.nice.b
      --> C : ℝ;  b : ∀ (x : Cf), ‖ψ x‖ ≤ C
      have c := s.c
      --> c : Continuous ψ
      have sw := integral_integral_swap (μ:=volume) (ν:=volume) (f:=F) (by
        --> ⊢ Integrable (uncurry F) (volume.prod volume)
        simpa only [F,uncurry_def,mul_assoc] using (J.mul_prod J).mul_bdd (g:=fun p => ψ (update (update x i p.1) j p.2)) (Continuous.aestronglyMeasurable (by fun_prop)) (.of_forall fun _ => b _))
      --> sw : ∫ (x : Space) (y : Space), F x y = ∫ (y : Space) (x : Space), F x y
      have an y z : F y z= -F z y := by
        have : update (update x i y) j z=update (update x i z) j y∘Equiv.swap i j := by
          funext l; simp only [comp,update_apply,Equiv.swap_apply_def]; /-> l : Fin 9  ⊢ (if l = j then z else if l = i then y else x l) = if (if l = i then j else if l = j then i else l) = j then y else if (if l = i then j else if l = j then i else l) = i then z else x (if l = i then j else if l = j then i else l) -/ split_ifs <;> first | rfl | omega
        simp only [F]; rw [this,k.2.2.1 i j q e]; /-> ⊢ φ y * (φ z * -ψ (update (update x i z) j y)) = -(φ z * (φ y * ψ (update (update x i z) j y))) -/ ring
      have z : ∫ y,∫ z,F y z=0 := by
        conv_rhs at sw => enter [2,y,2,z]; rw [an]
        --> sw : ∫ (x : Space) (y : Space), F x y = ∫ (y : Space) (z : Space), -F y z
        simp only [integral_neg] at sw; /-> sw : ∫ (x : Space) (y : Space), F x y = -∫ (x : Space) (y : Space), F x y -/ linarith
      simp only [F,integral_const_mul] at z
      --> z : ∫ (y : Space), φ y * ∫ (a : Space), φ a * ψ (update (update x i y) j a) = 0
      simp only [Pr,update_self,update_idem,update_of_ne (Ne.symm q)]
      --> ⊢ ∫ (y : Space), (φ y * ∫ (y : Space), φ y * ψ (update x i y)) * (φ (x j) * ∫ (y_1 : Space), φ y_1 * ψ (update (update x i y) j y_1)) = 0
      simp_rw [show ∀ a b c d : ℝ,a*b*(c*d)=b*(c*(a*d)) by intros; ring,integral_const_mul,z,mul_zero]
  have C (S : Finset (Fin 9)) (e : ∀ i∈S,∀ j∈S,(i.val<5 ↔ j.val<5)) : ∑ i∈S,∫ x,Pr φ ψ i x*ψ x≤N := by
    have := (((HI.sum S fun i a => HI.sum S fun j b => B i j (e i a j b)).sub ((HI.sum S fun i _ => A i).mul (2*N))).add (s.sq.hI.mul (N^2))).pos fun x => by
      --> x : Cf
      --> ⊢ 0 ≤ ∑ i ∈ S, ∑ i_1 ∈ S, Pr φ ψ i x * Pr φ ψ i_1 x - 2 * N * ∑ i ∈ S, Pr φ ψ i x * ψ x + N ^ 2 * ψ x ^ 2
      simp only [←mul_sum,←sum_mul]; /-> ⊢ 0 ≤ (∑ i ∈ S, Pr φ ψ i x) * ∑ i ∈ S, Pr φ ψ i x - 2 * N * ((∑ i ∈ S, Pr φ ψ i x) * ψ x) + N ^ 2 * ψ x ^ 2 -/ linarith [sq_nonneg (∑ i∈S,Pr φ ψ i x-N*ψ x)]
    --> this : 0 ≤ ((∑ i ∈ S, ∑ i_1 ∈ S, if i = i_1 then N * ∫ (x : Cf), Pr φ ψ i x * ψ x else 0) - 2 * N * ∑ i ∈ S, ∫ (x : Cf), Pr φ ψ i x * ψ x) + N ^ 2 * ∫ (x : Fin 9 → Space), ψ x ^ 2
    simp [k.2.2.2,←mul_sum] at this
    --> this : 0 ≤ ((N * ∑ i ∈ S, ∫ (x : Cf), Pr φ ψ i x * ψ x) - 2 * N * ∑ i ∈ S, ∫ (x : Cf), Pr φ ψ i x * ψ x) + N ^ 2
    nlinarith
  rw [←sum_add_sum_compl {0,1,2,3,4},two_mul]
  --> ⊢ (∑ i ∈ {0, 1, 2, 3, 4}, ∫ (x : Cf), Pr φ ψ i x * ψ x) + ∑ i ∈ {0, 1, 2, 3, 4}ᶜ, ∫ (x : Cf), Pr φ ψ i x * ψ x ≤ N + N
  exact add_le_add (C _ (by decide)) (C _ (by decide))
end

noncomputable section
open MeasureTheory Real Finset Numerics Filter Topology Function
def ga (a : ℝ) (p x : Space) := exp (-a*‖x-p‖^2)
lemma ga_s (a p x) : ga a p x=ga a x p := by simp only [ga,norm_sub_rev]
lemma ga_p (a p x) : 0< ga a p x := exp_pos _
lemma ga_1 {a} (h : 0≤ a) (p x) : ga a p x≤1 := exp_le_one_iff.2 (by nlinarith [sq_nonneg ‖x-p‖])
lemma nn_p {a} (h : 0< a) : 0< nn a := by unfold nn; positivity
lemma HI.p3 {f : Fin 3 → ℝ → ℝ} {a : Fin 3 → ℝ} (h : ∀ k,HI (f k) (a k)) : HI (fun x : Space => ∏ k,f k (x k)) (∏ k,a k) := …  -- left out, as it's much like another proof
lemma g1 {a : ℝ} (h : 0< a) (u : ℝ) : HI (fun x : ℝ => exp (-a*(x-u)^2)) √(π/a) :=
  ⟨(integrable_exp_neg_mul_sq h).comp_sub_right u,(integral_sub_right_eq_self (fun x => exp (-a*x^2)) u).trans (integral_gaussian a)⟩
lemma ga_i {a} (h : 0< a) (p) : HI (ga a p) (nn a) := (HI.p3 fun k => g1 h (p k)).cg (fun x => by
  simp only [ga,n3,Fin.prod_univ_three,←exp_add,PiLp.sub_apply]; congr 1; ring) (by simp only [nn,prod_const]; rfl)
lemma ga_m {a b} (h : 0< a+b) (p q x) : ga a p x*ga b q x=ga (rd a b) q p*ga (a+b) ((a+b)⁻¹•(a•p+b•q)) x := by
  simp only [ga,←exp_add,n3,rd,PiLp.sub_apply,PiLp.add_apply,PiLp.smul_apply,smul_eq_mul]; congr 1; field_simp; ring
lemma gg {a b} (h : 0< a+b) (p q) : HI (fun x => ga a p x*ga b q x) (nn (a+b)*ga (rd a b) q p) :=
  ((ga_i h _).mul _).cg (fun x => (ga_m h p q x).symm) (mul_comm _ _)
lemma ga_k (a b u v) : ga (rd a b) (ax v) (ax u)=kk a u b v := by simp [ga,kk,axd]
lemma gmul {a b} (h : 0< a+b) (u v x) : ga a (ax u) x*ga b (ax v) x=kk a u b v*ga (a+b) (ax (cc a u b v)) x := by
  rw [ga_m h,ga_k]; congr 2; ext k; fin_cases k <;> simp [ax,cc]; /-> ⊢ (a + b)⁻¹ * (a * u) + (a + b)⁻¹ * (b * v) = (a * u + b * v) / (a + b) -/ ring
lemma gov {a b} (h : 0< a+b) (u v) : HI (fun x => ga a (ax u) x*ga b (ax v) x) (ov a u b v) := by
  simpa only [ga_k,ov] using gg h (ax u) (ax v)
lemma tri (f : Fin 9 → Fin 9 → ℝ) (h : ∀ i j,f i j=f j i) : ∑ i,∑ j∈Iio i,f i j=(∑ i,∑ j,if i=j then 0 else f i j)/2 := by
  have a i j : (if i=j then 0 else f i j)=(if j∈Iio i then f i j else 0)+(if i∈Iio j then f j i else 0) := by
    simp only [mem_Iio,h j i]; /-> ⊢ (if i = j then 0 else f i j) = (if j < i then f i j else 0) + if i < j then f i j else 0 -/ split_ifs <;> first | omega | simp
  simp only [a,sum_add_distrib]; rw [sum_comm (f:=fun i j => if i∈Iio j then f j i else 0)]
  --> ⊢ ∑ i, ∑ j < i, f i j = ((∑ x, ∑ x_1, if x_1 ∈ Iio x then f x x_1 else 0) + ∑ y, ∑ x, if x ∈ Iio y then f y x else 0) / 2
  simp only [sum_ite_mem,univ_inter]; /-> ⊢ ∑ i, ∑ j < i, f i j = (∑ i, ∑ j < i, f i j + ∑ i, ∑ j < i, f i j) / 2 -/ ring
def vs (k : ℕ) (x : Space) := ∑ j∈range 15,(wc k j*ga (wa k j) (ax (wu k j)) x+∑ l∈range 6,vc k j l*ga (va k j l) (ax (yu k j l)) x)
lemma scale (k) (h0 : 0< cp k 0) (h1 : 0< cp k 1) (hc : 0≤ mc 0 k) (ha : 0< ma 0 k) (hx : ∀ j<15,0< xa k j) (ht : ∀ l<6,0< ta k l) (x : Cf) :
    ∑ i,vs k (x i)-wt k*ct k/2≤∑ i,∑ j∈Iio i,mc 0 k*ga (ma 0 k) (x j) (x i) := by
  simp only [←mem_range] at hx ht
  --> hx : ∀ j ∈ range 15, 0 < xa k j;  ht : ∀ l ∈ range 6, 0 < ta k l
  let a := ma 0 k
  have ha' : 0< a := ha
  let χ z := ∑ j∈range 15,xc k j*ga (xa k j) (ax (xu k j)) z
  let t z := ∑ l∈range 6,tc k l*ga (ta k l) (ax (tu l)) z
  have c z : 0≤χ z ∧ χ z≤1 := by
    have e : χ z=∑ j∈range 15,-bn ((j+1)/4)*bn ((j+1)%4)*(ga (cp k 0) (ax (-2.5)) z^((j+1)/4)*ga (cp k 1) (ax 5.5) z^((j+1)%4)) := sum_congr rfl fun j hj => by
      --> j : ℕ;  hj : j ∈ range 15
      --> ⊢ xc k j * ga (xa k j) (ax (xu k j)) z = -bn ((j + 1) / 4) * bn ((j + 1) % 4) * (ga (cp k 0) (ax (-2.5)) z ^ ((j + 1) / 4) * ga (cp k 1) (ax 5.5) z ^ ((j + 1) % 4))
      rw [xc,mul_assoc,xa,xu,←gmul (hx j hj)]; simp only [ga,←exp_nat_mul,p1,p2]; /-> ⊢ … * (rexp (-(↑((j + 1) / 4) * cp k 0) * ‖z - ax (-2.5)‖ ^ 2) * rexp (-(↑((j + 1) % 4) * cp k 1) * ‖z - ax 5.5‖ ^ 2)) = -bn ((j + 1) / 4) * bn ((j + 1) % 4) * (rexp (↑((j + 1) / 4) * (-cp k 0 * ‖z - ax (-2.5)‖ ^ 2)) * rexp (↑((j + 1) % 4) * (-cp k 1 * ‖z - ax 5.5‖ ^ 2))) -/ congr 3 <;> ring
    have a1 := ga_1 h0.le (ax (-2.5)) z; have a2 := ga_p (cp k 0) (ax (-2.5)) z
    --> a1 : ga (cp k 0) (ax (-2.5)) z ≤ 1;  a2 : 0 < ga (cp k 0) (ax (-2.5)) z
    have b1 := ga_1 h1.le (ax 5.5) z; have b2 := ga_p (cp k 1) (ax 5.5) z
    --> b1 : ga (cp k 1) (ax 5.5) z ≤ 1;  b2 : 0 < ga (cp k 1) (ax 5.5) z
    generalize ga (cp k 0) _ z=u at *; generalize ga (cp k 1) _ z=v at *
    --> u : ℝ;  a1 : u ≤ 1;  a2 : 0 < u;  v : ℝ;  b1 : v ≤ 1;  b2 : 0 < v
    --> e : χ z = ∑ j ∈ range 15, -bn ((j + 1) / 4) * bn ((j + 1) % 4) * (u ^ ((j + 1) / 4) * v ^ ((j + 1) % 4))
    have : χ z=1-((1-u)*(1-v))^3 := by rw [e]; norm_num [sum_range_succ,bn]; /-> ⊢ 3 * v + -(3 * v ^ 2) + v ^ 3 + 3 * u + -(9 * (u * v)) + 9 * (u * v ^ 2) + -(3 * (u * v ^ 3)) + -(3 * u ^ 2) + 9 * (u ^ 2 * v) + -(9 * (u ^ 2 * v ^ 2)) + 3 * (u ^ 2 * v ^ 3) + u ^ 3 + -(3 * (u ^ 3 * v)) + 3 * (u ^ 3 * v ^ 2) + -(u ^ 3 * v ^ 3) = 1 - ((1 - u) * (1 - v)) ^ 3 -/ ring
    have p : 0≤(1-u)*(1-v) := by nlinarith
    constructor <;> linarith [pow_nonneg p 3,pow_le_one₀ (n:=3) p (by nlinarith)]
  have m z : ∑ j∈range 15,∑ l∈range 6,yc k j l*ga (ya k j l) (ax (yu k j l)) z=χ z*t z := by
    rw [sum_mul_sum]; refine sum_congr rfl fun j hj => sum_congr rfl fun l hl => ?_
    --> j : ℕ;  hj : j ∈ range 15;  l : ℕ;  hl : l ∈ range 6
    --> ⊢ … = xc k j * ga (xa k j) (ax (xu k j)) z * (tc k l * ga (ta k l) (ax (tu l)) z)
    rw [mul_mul_mul_comm,gmul (add_pos (hx j hj) (ht l hl)),yc,ya,yu]; /-> ⊢ xc k j * tc k l * kk (xa k j) (xu k j) (ta k l) (tu l) * ga (xa k j + ta k l) (ax (cc (xa k j) (xu k j) (ta k l) (tu l))) z = xc k j * tc k l * (kk (xa k j) (xu k j) (ta k l) (tu l) * ga (xa k j + ta k l) (ax (cc (xa k j) (xu k j) (ta k l) (tu l))) z) -/ ring
  have hy j hj l hl : 0< ya k j l := add_pos (hx j hj) (ht l hl)
  have C : HI (fun z => χ z*t z*t z) (ct k) := (HI.sum _ fun j hj => HI.sum _ fun l hl => HI.sum _ fun n hn => (gov (add_pos (hy j hj l hl) (ht n hn)) (yu k j l) (tu n)).mul (yc k j l*tc k n)).cg (fun z => by
    --> z : Space
    --> ⊢ ∑ i ∈ range 15, ∑ i_1 ∈ range 6, ∑ i_2 ∈ range 6, yc k i i_1 * tc k i_2 * (ga (ya k i i_1) (ax (yu k i i_1)) z * ga (ta k i_2) (ax (tu i_2)) z) = χ z * t z * t z
    rw [←m]; simp only [sum_mul]; simp only [t,mul_sum]; congr! 3; ring) rfl
  have V p : HI (fun z => -wt k/2*ga (4*a) p z*χ z+wt k*ga (2*a) p z*(χ z*t z)) (vs k p) :=
    (HI.sum _ fun j hj => ((gg (a:=4*a) (add_pos (by linarith) (hx j hj)) p (ax (xu k j))).mul (-wt k/2*xc k j)).add (HI.sum _ fun l hl => (gg (a:=2*a) (add_pos (by linarith) (hy j hj l hl)) p (ax (yu k j l))).mul (wt k*yc k j l))).cg (fun z => by
      --> p z : Space
      --> ⊢ ∑ i ∈ range 15, (-wt k / 2 * xc k i * (ga (4 * a) p z * ga (xa k i) (ax (xu k i)) z) + ∑ i_1 ∈ range 6, wt k * yc k i i_1 * (ga (2 * a) p z * ga (ya k i i_1) (ax (yu k i i_1)) z)) = -wt k / 2 * ga (4 * a) p z * χ z + wt k * ga (2 * a) p z * (χ z * t z)
      rw [←m]; simp only [χ,mul_sum,sum_add_distrib]; congr 1
      --> ⊢ ∑ x ∈ range 15, -wt k / 2 * xc k x * (ga (4 * a) p z * ga (xa k x) (ax (xu k x)) z) = ∑ i ∈ range 15, -wt k / 2 * ga (4 * a) p z * (xc k i * ga (xa k i) (ax (xu k i)) z)
      · congr! 1; /-> a✝ : x✝ ∈ range 15  ⊢ -wt k / 2 * xc k x✝ * (ga (4 * a) p z * ga (xa k x✝) (ax (xu k x✝)) z) = -wt k / 2 * ga (4 * a) p z * (xc k x✝ * ga (xa k x✝) (ax (xu k x✝)) z) -/ ring
      --> ⊢ ∑ x ∈ range 15, ∑ i ∈ range 6, wt k * yc k x i * (ga (2 * a) p z * ga (ya k x i) (ax (yu k x i)) z) = ∑ x ∈ range 15, ∑ i ∈ range 6, wt k * ga (2 * a) p z * (yc k x i * ga (ya k x i) (ax (yu k x i)) z)
      · congr! 2; ring) (by simp only [vs,wc,wa,wu,vc,va,a,mul_assoc])
  have n := nn_p (show 0<4*ma 0 k by linarith)
  --> n : 0 < nn (4 * ma 0 k)
  have w : 0≤ wt k := div_nonneg hc n.le
  have P p q : HI (fun z => wt k*(ga (2*a) p z*ga (2*a) q z)) (mc 0 k*ga a q p) := ((gg (by linarith) p q).mul _).cg (fun _ => rfl) (by
    --> p q : Space  ⊢ wt k * (nn (2 * a + 2 * a) * ga (rd (2 * a) (2 * a)) q p) = mc 0 k * ga a q p
    rw [show rd (2*a) (2*a)=a by unfold rd; field_simp; ring,show 2*a+2*a=4*ma 0 k by ring,wt]; /-> ⊢ mc 0 k / nn (4 * ma 0 k) * (nn (4 * ma 0 k) * ga a q p) = mc 0 k * ga a q p -/ field_simp)
  refine le_trans (le_of_eq (by ring)) (((HI.sum univ fun i _ => V (x i)).sub (C.mul (wt k/2))).le (HI.sum univ fun i _ => HI.sum (Iio i) fun j _ => P (x i) (x j)) fun z => ?_)
  --> z : Space
  --> ⊢ ∑ i, (-wt k / 2 * ga (4 * a) (x i) z * χ z + wt k * ga (2 * a) (x i) z * (χ z * t z)) - wt k / 2 * (χ z * t z * t z) ≤ ∑ i, ∑ i_1 < i, wt k * (ga (2 * a) (x i) z * ga (2 * a) (x i_1) z)
  have e p : ga (4*a) p z=ga (2*a) p z^2 := by rw [sq]; simp only [ga,←exp_add]; congr 1; /-> ⊢ -(4 * a) * ‖z - p‖ ^ 2 = -(2 * a) * ‖z - p‖ ^ 2 + -(2 * a) * ‖z - p‖ ^ 2 -/ ring
  have key (g : Fin 9 → ℝ) (p : ∀ i,0≤ g i) : ∑ i,(-wt k/2*g i^2*χ z+wt k*g i*(χ z*t z))-wt k/2*(χ z*t z*t z)≤∑ i,∑ j∈Iio i,wt k*(g i*g j) := by
    have T := tri (fun i j => g i*g j) fun _ _ => mul_comm _ _
    --> T : ∑ i, ∑ j < i, g i * g j = (∑ i, ∑ j, if i = j then 0 else g i * g j) / 2
    have q : 0≤∑ i,∑ j∈Iio i,g i*g j := sum_nonneg fun i _ => sum_nonneg fun j _ => mul_nonneg (p i) (p j)
    have e i j : (if i=j then 0 else g i*g j)=g i*g j-if i=j then g i^2 else 0 := by split_ifs with h <;> simp [h,sq]
    simp only [e,sum_sub_distrib,sum_add_distrib,sum_ite_eq,mem_univ,if_true,←mul_sum,←sum_mul] at T q ⊢
    --> T : ∑ x, g x * ∑ i < x, g i = ((∑ i, g i) * ∑ i, g i - ∑ x, g x ^ 2) / 2
    --> q : 0 ≤ ∑ x, g x * ∑ i < x, g i
    --> ⊢ (-wt k / 2 * ∑ i, g i ^ 2) * χ z + (wt k * ∑ i, g i) * (χ z * t z) - wt k / 2 * (χ z * t z * t z) ≤ wt k * ∑ i, g i * ∑ i < i, g i
    linear_combination mul_nonneg w (mul_nonneg (sub_nonneg.2 (c z).2) q)+1/2*mul_nonneg w (mul_nonneg (c z).1 (sq_nonneg (∑ i,g i-t z)))-wt k*χ z*T
  simp only [e]; /-> ⊢ ∑ x_1, (-wt k / 2 * ga (2 * a) (x x_1) z ^ 2 * χ z + wt k * ga (2 * a) (x x_1) z * (χ z * t z)) - wt k / 2 * (χ z * t z * t z) ≤ … -/ exact key _ fun _ => (ga_p _ _ _).le
lemma locate (g : ℕ → ℝ) (r : ℝ) (h : g 0≤ r) (N) : g N≤ r ∨ ∃ n<N,g n≤ r ∧ r< g (n+1) := by
  induction N with
  | zero => exact .inl h
  | succ N ih =>
    rcases ih with a|⟨n,a,b⟩
    · exact (le_or_gt _ r).imp id fun b => ⟨N,by omega,a,b⟩
    · exact .inr ⟨n,by omega,b⟩
lemma gr_p (n) : 0≤ gr n := mul_nonneg (by norm_num) (sub_nonneg.2 (one_le_exp (by positivity)))
lemma minor (F : Facts) (t) (ht : t<3) {r : ℝ} (h : 0≤ r) : ∑ k∈range (nt t),mc t k*exp (-ma t k*r^2)≤1/(r+if t=2 then 0.001001 else 0.000001) := by
  obtain ⟨-,-,-,-,-,-,-,-,-,A,⟨-,-,o,-⟩,-⟩ := F
  --> A : ∀ t < 3, (∀ k < nt t, 0 ≤ mc t k ∧ 0 < ma t k) ∧ (∑ k ∈ range (nt t), mc t k / ma t k) * 2 ≤ gr 1300000 ∧ ∀ n < 1300000, (∑ k ∈ range (nt t), mc t k * rexp (-ma t k * gr n ^ 2)) * (gr (n + 1) + if t = 2 then 1001e-6 else 1e-6) ≤ 1
  --> o : 1 ≤ gr 1300000
  obtain ⟨p,a,b⟩ := A t ht
  --> p : ∀ k < nt t, 0 ≤ mc t k ∧ 0 < ma t k;  a : (∑ k ∈ range (nt t), mc t k / ma t k) * 2 ≤ gr 1300000
  --> b : ∀ n < 1300000, (∑ k ∈ range (nt t), mc t k * rexp (-ma t k * gr n ^ 2)) * (gr (n + 1) + if t = 2 then 1001e-6 else 1e-6) ≤ 1
  have d : 0<(if t=2 then 0.001001 else 0.000001:ℝ) ∧ (if t=2 then 0.001001 else 0.000001:ℝ)≤1 := by split_ifs <;> norm_num
  generalize (if t=2 then 0.001001 else 0.000001:ℝ)=e at *
  --> e : ℝ
  --> b : ∀ n < 1300000, (∑ k ∈ range (nt t), mc t k * rexp (-ma t k * gr n ^ 2)) * (gr (n + 1) + e) ≤ 1
  --> d : 0 < e ∧ e ≤ 1  ⊢ ∑ k ∈ range (nt t), mc t k * rexp (-ma t k * r ^ 2) ≤ 1 / (r + e)
  rw [le_div_iff₀ (by linarith)]
  --> ⊢ (∑ k ∈ range (nt t), mc t k * rexp (-ma t k * r ^ 2)) * (r + e) ≤ 1
  obtain l|⟨n,hn,l,u⟩ := locate gr r (by simpa [gr]) 1300000
  --> l : gr 1300000 ≤ r
  · have r1 := o.trans l
    --> r1 : 1 ≤ r
    have : ∑ k∈range (nt t),mc t k*exp (-ma t k*r^2)≤(∑ k∈range (nt t),mc t k/ma t k)/r^2 := by
      rw [sum_div]; refine sum_le_sum fun k hk => ?_
      --> k : ℕ;  hk : k ∈ range (nt t)  ⊢ mc t k * rexp (-ma t k * r ^ 2) ≤ mc t k / ma t k / r ^ 2
      obtain ⟨c,d⟩ := p k (mem_range.1 hk)
      --> c : 0 ≤ mc t k;  d : 0 < ma t k
      rw [neg_mul,exp_neg,div_div,←div_eq_mul_inv]; gcongr; /-> ⊢ ma t k * r ^ 2 ≤ rexp (ma t k * r ^ 2) -/ linarith [add_one_le_exp (ma t k*r^2)]
    calc _ ≤ (r/2)/r^2*(2*r) := mul_le_mul (this.trans (by gcongr; linarith)) (by linarith) (by linarith) (by positivity)
      _ = 1 := by field_simp
  --> n : ℕ;  hn : n < 1300000;  l : gr n ≤ r;  u : r < gr (n + 1)
  · refine le_trans (mul_le_mul (sum_le_sum fun k hk => ?_) (by linarith) (by linarith) (sum_nonneg fun k hk => ?_)) (b n hn) <;> obtain ⟨c,d⟩ := p k (mem_range.1 hk)
    --> k : ℕ;  hk : k ∈ range (nt t);  c : 0 ≤ mc t k;  d : 0 < ma t k
    --> ⊢ mc t k * rexp (-ma t k * r ^ 2) ≤ mc t k * rexp (-ma t k * gr n ^ 2)
    · have := gr_p n; simp only [neg_mul]; /-> this : 0 ≤ gr n  ⊢ mc t k * rexp (-(ma t k * r ^ 2)) ≤ mc t k * rexp (-(ma t k * gr n ^ 2)) -/ gcongr
    --> k : ℕ;  hk : k ∈ range (nt t);  c : 0 ≤ mc t k;  d : 0 < ma t k
    --> ⊢ 0 ≤ mc t k * rexp (-ma t k * gr n ^ 2)
    · positivity
lemma minor1 (F : Facts) (t) (ht : t<2) (p x) : ∑ k∈range (nt t),mc t k*ga (ma t k) p x≤ sf (x-p) := by
  refine (minor F t (by omega) (norm_nonneg _)).trans ?_
  --> ⊢ 1 / (‖x - p‖ + if t = 2 then 1001e-6 else 1e-6) ≤ sf (x - p)
  rw [if_neg ht.ne]; /-> ⊢ 1 / (‖x - p‖ + 1e-6) ≤ sf (x - p) -/ exact sc_lo (norm_nonneg _)
lemma major (F : Facts) (p x) : sf (x-p)≤∑ k∈range 40,uc k*ga (ua k) p x := by
  obtain ⟨-,-,-,-,-,-,-,-,-,-,⟨q,z,-,a,b⟩,-⟩ := F
  --> q : ∀ k < 40, 0 ≤ uc k ∧ 0 ≤ ua k;  z : ua 0 = 0;  a : sc (gr 1300000 ^ 2) ≤ uc 0
  --> b : ∀ n < 1300000, sc (gr n ^ 2) ≤ ∑ k ∈ range 40, uc k * rexp (-ua k * gr (n + 1) ^ 2)
  have m n (l : gr n≤‖x-p‖) := sc_anti (sq_nonneg _) (pow_le_pow_left₀ (gr_p n) l 2)
  --> m : ∀ (n : ℕ), gr n ≤ ‖x - p‖ → sc (‖x - p‖ ^ 2) ≤ sc (gr n ^ 2)
  obtain l|⟨n,hn,l,u⟩ := locate gr ‖x-p‖ (by simp [gr]) 1300000
  --> l : gr 1300000 ≤ ‖x - p‖
  · refine ((m _ l).trans a).trans (le_trans (by simp [ga,z]) (single_le_sum (a:=0) (fun k hk => mul_nonneg (q k (mem_range.1 hk)).1 (ga_p (ua k) p x).le) (by simp)))
  --> n : ℕ;  hn : n < 1300000;  l : gr n ≤ ‖x - p‖;  u : ‖x - p‖ < gr (n + 1)
  · refine ((m _ l).trans (b n hn)).trans (sum_le_sum fun k hk => ?_)
    --> k : ℕ;  hk : k ∈ range 40  ⊢ uc k * rexp (-ua k * gr (n + 1) ^ 2) ≤ uc k * ga (ua k) p x
    obtain ⟨c,d⟩ := q k (mem_range.1 hk)
    --> c : 0 ≤ uc k;  d : 0 ≤ ua k
    simp only [ga,neg_mul]; /-> ⊢ uc k * rexp (-(ua k * gr (n + 1) ^ 2)) ≤ uc k * rexp (-(ua k * ‖x - p‖ ^ 2)) -/ gcongr
lemma meanf (F : Facts) (x : Cf) : ∑ i,∑ k∈range 12,vs k (x i)-∑ k∈range 12,wt k*ct k/2≤∑ i,∑ j∈Iio i,sf (x i-x j) := by
  refine le_trans ?_ (sum_le_sum fun i _ => sum_le_sum fun j _ => minor1 F 0 (by omega) (x j) (x i))
  --> ⊢ … ≤ ∑ i, ∑ i_1 < i, ∑ k ∈ range (nt 0), mc 0 k * ga (ma 0 k) (x i_1) (x i)
  obtain ⟨A,-,-,-,-,-,-,-,-,B,-⟩ := F
  --> A : ∀ k < 12, 0 < cp k 0 ∧ 0 < cp k 1 ∧ 0 ≤ mc 0 k ∧ (∀ j < 15, 0 < xa k j) ∧ ∀ l < 6, 0 < ta k l
  --> B : ∀ t < 3, (∀ k < nt t, 0 ≤ mc t k ∧ 0 < ma t k) ∧ (∑ k ∈ range (nt t), mc t k / ma t k) * 2 ≤ gr 1300000 ∧ ∀ n < 1300000, (∑ k ∈ range (nt t), mc t k * rexp (-ma t k * gr n ^ 2)) * (gr (n + 1) + if t = 2 then 1001e-6 else 1e-6) ≤ 1
  simp only [show nt 0=12 from rfl,sum_comm (t:=range 12),←sum_sub_distrib]
  --> ⊢ ∑ x_1 ∈ range 12, (∑ x_2, vs x_1 (x x_2) - wt x_1 * ct x_1 / 2) ≤ ∑ y ∈ range 12, ∑ x_1, ∑ x_2 < x_1, mc 0 y * ga (ma 0 y) (x x_2) (x x_1)
  refine sum_le_sum fun k hk => ?_
  --> k : ℕ;  hk : k ∈ range 12
  --> ⊢ ∑ x_1, vs k (x x_1) - wt k * ct k / 2 ≤ ∑ x_1, ∑ x_2 < x_1, mc 0 k * ga (ma 0 k) (x x_2) (x x_1)
  obtain ⟨a,b,c,d,e⟩ := A k (mem_range.1 hk)
  --> a : 0 < cp k 0;  b : 0 < cp k 1;  c : 0 ≤ mc 0 k;  d : ∀ j < 15, 0 < xa k j;  e : ∀ l < 6, 0 < ta k l
  exact scale k a b c ((B 0 (by omega)).1 k (mem_range.1 hk)).2 d e x
end

noncomputable section
open MeasureTheory Real Finset Numerics Filter Topology Function
lemma WS_b (r) : ∃ C,∀ x,‖WS r x‖≤C := by
  have s y : ‖sf y‖≤ sc 0 := by rw [sf,norm_of_nonneg (sc_pos (sq_nonneg _)).le]; /-> ⊢ sc (‖y‖ ^ 2) ≤ sc 0 -/ exact sc_anti le_rfl (sq_nonneg _)
  have t y : ‖4*sf y‖≤‖(4:ℝ)‖*sc 0 := norm_mul_le_of_le le_rfl (s y)
  exact ⟨_,fun x => norm_add_le_of_le (norm_sum_le_of_le _ fun i _ => norm_sub_le_of_le (norm_sum_le_of_le _ fun j _ => s _) (norm_add_le_of_le (norm_add_le_of_le (t _) (s _)) (t _))) le_rfl⟩
lemma Kp (ψ) : 0≤∑ i,∫ x,Ki ψ i x := by unfold Ki; /-> ⊢ 0 ≤ ∑ i, ∫ (x : Cf), ∑ k, (fderiv ℝ ψ x) (Pi.single i (e3 k)) ^ 2 -/ positivity
def Up (r) (E : ℝ) := ∃ ψ,(Mo r).IsState ψ ∧ (Mo r).energy ψ≤E
lemma Up.le {r E} (h : Up r E) : energyAt r≤E := by
  obtain ⟨ψ,a,b⟩ := h
  --> ψ : (Fin 9 → Space) → ℝ;  a : (Mo r).IsState ψ;  b : (Mo r).energy ψ ≤ E
  obtain ⟨C,c⟩ := WS_b r
  --> C : ℝ;  c : ∀ (x : Cf), ‖WS r x‖ ≤ C
  refine csInf_le_of_le (s:=(Mo r).energy '' {ψ | (Mo r).IsState ψ}) ⟨-C,?_⟩ ⟨ψ,a,rfl⟩ b
  --> ⊢ -C ∈ lowerBounds ((Mo r).energy '' {ψ | (Mo r).IsState ψ})
  rintro _ ⟨f,h,rfl⟩
  --> f : (Fin 9 → Space) → ℝ;  h : f ∈ {ψ | (Mo r).IsState ψ}  ⊢ -C ≤ (Mo r).energy f
  have s := stSm h
  --> s : Sm f
  have := (s.sq.hI.mul (-C)).le (s.w (WS_c r)).hI fun x => mul_le_mul_of_nonneg_right (abs_le.1 (c x)).1 (sq_nonneg _)
  --> this : -C * ∫ (x : Fin 9 → Space), f x ^ 2 ≤ ∫ (x : Fin 9 → Space), WS r x * f x ^ 2
  rw [h.2.2.2] at this
  --> this : -C * 1 ≤ ∫ (x : Fin 9 → Space), WS r x * f x ^ 2
  linarith [(abs_le.1 (soft s r)).1,Kp f]
lemma up0 {ψ : Cf → ℝ} (r E) (d : Space) (c : ContDiff ℝ (⊤:ℕ∞) ψ) (s : HasCompactSupport ψ) (p : Pauli 5 ψ) (n : 0<∫ x,ψ x^2)
    (h : 0.50008*(∑ i,∫ x,Ki ψ i x)+(∫ x,WS r (x-fun _ => d)*ψ x^2)≤E*∫ x,ψ x^2) : Up r E := by
  set N := ∫ x,ψ x^2
  let D : Cf := fun _ => d
  let f x := √N⁻¹*ψ (x+D)
  have q := sq_sqrt (inv_pos.2 n).le
  --> q : √N⁻¹ ^ 2 = N⁻¹
  have S : (Mo r).IsState f := by
    refine ⟨by fun_prop,(s.comp_homeomorph (Homeomorph.addRight D)).mul_left,fun i j a b x => ?_,?_⟩
    --> i j : Fin 9;  a : i ≠ j;  b : ↑i < 5 ↔ ↑j < 5;  x : Fin 9 → Space  ⊢ f (x ∘ ⇑(Equiv.swap i j)) = -f x
    · exact (congrArg (√N⁻¹*·) (p i j a b (x+D))).trans (mul_neg _ _)
    --> ⊢ ∫ (x : Fin 9 → Space), f x ^ 2 = 1
    · simp only [f,mul_pow,q,integral_const_mul]; rw [integral_add_right_eq_self (fun x => ψ x^2)]; /-> ⊢ N⁻¹ * ∫ (x : Cf), ψ x ^ 2 ∂volume = 1 -/ exact inv_mul_cancel₀ n.ne'
  have K i : ∫ x,Ki f i x=N⁻¹*∫ x,Ki ψ i x := by
    rw [←integral_add_right_eq_self (Ki ψ i) D,←integral_const_mul]; congr 1; funext x
    --> x : Cf  ⊢ Ki f i x = N⁻¹ * Ki ψ i (x + D)
    have := c.differentiable (by simp)
    --> this : Differentiable ℝ ψ
    simp only [Ki,f]; rw [fderiv_const_mul (by fun_prop),fderiv_comp_add_right]; /-> ⊢ ∑ x_1, (√N⁻¹ • fderiv ℝ ψ (x + D)) (Pi.single i (e3 x_1)) ^ 2 = N⁻¹ * ∑ k, (fderiv ℝ ψ (x + D)) (Pi.single i (e3 k)) ^ 2 -/ simp only [ContinuousLinearMap.smul_apply,smul_eq_mul,mul_pow,q,mul_sum]
  have W : ∫ x,WS r x*f x^2=N⁻¹*∫ x,WS r (x-D)*ψ x^2 := by
    rw [←integral_add_right_eq_self (fun x => WS r (x-D)*ψ x^2) D,←integral_const_mul]; /-> ⊢ ∫ (x : Cf), WS r x * f x ^ 2 = ∫ (a : Cf), N⁻¹ * (WS r (a + D - D) * ψ (a + D) ^ 2) ∂volume -/ simp only [f,mul_pow,q,add_sub_cancel_right,mul_left_comm]
  have := (abs_le.1 (soft (stSm S) r)).2
  --> this : (Mo r).energy f - ((∑ i, ∫ (x : Cf), Ki f i x) / 2 + ∫ (x : Cf), WS r x * f x ^ 2) ≤ 8e-5 * ∑ i, ∫ (x : Cf), Ki f i x
  simp only [K,W,←mul_sum] at this
  --> this : (Mo r).energy f - ((N⁻¹ * ∑ i, ∫ (x : Cf), Ki ψ i x) / 2 + N⁻¹ * ∫ (x : Cf), WS r (x - D) * ψ x ^ 2) ≤ 8e-5 * (N⁻¹ * ∑ i, ∫ (x : Cf), Ki ψ i x)
  have h := (inv_mul_le_iff₀' n).2 h
  --> h : N⁻¹ * ((0.50008 * ∑ i, ∫ (x : Cf), Ki ψ i x) + ∫ (x : Cf), WS r (x - fun x => d) * ψ x ^ 2) ≤ E
  exact ⟨f,S,by linarith⟩
lemma up1 {ψ : Cf → ℝ} (r E) (d : Space) {N} {K : Fin 9 → ℝ} {W w} (c : ContDiff ℝ (⊤:ℕ∞) ψ) (p : Pauli 5 ψ) (I : HI (fun x => ψ x^2) N) (n : 0<N) (k : ∀ i,HI (Ki ψ i) (K i))
    (J : HI W w) (l : ∀ x,WS r (x-fun _ => d)*ψ x^2≤W x) (h : 0.5001*(∑ i,K i)+w<E*N) : Up r E := by
  let b : ContDiffBump (0:Space) := ⟨1,2,one_pos,one_lt_two⟩
  let χ (x : Cf) := ∏ i,b (x i)
  have χc : ContDiff ℝ (⊤:ℕ∞) χ := contDiff_prod fun i _ => b.contDiff.comp (by fun_prop)
  have χs : Sm χ := ⟨χc.of_le (by simp),.intro (isCompact_closedBall 0 2) fun x hx => by
    --> x : Cf;  hx : x ∉ Metric.closedBall 0 2  ⊢ χ x = 0
    simp only [mem_closedBall_zero_iff,pi_norm_le_iff_of_nonempty,not_forall,not_le] at hx
    --> hx : ∃ x_1, 2 < ‖x x_1‖
    obtain ⟨i,h⟩ := hx
    --> i : Fin 9;  h : 2 < ‖x i‖
    exact prod_eq_zero (mem_univ i) (b.zero_of_le_dist (by simpa using h.le))⟩
  have χ0 : χ 0=1 := prod_eq_one fun i _ => b.one_of_mem_closedBall (by simp [b])
  have χ1 x : χ x^2≤1 := pow_le_one₀ (prod_nonneg fun _ _ => b.nonneg) (prod_le_one (fun _ _ => b.nonneg) fun _ _ => b.le_one)
  have χp (x : Cf) (s : Equiv.Perm (Fin 9)) (e : ℝ) : χ (e•(x∘s))=χ (e•x) := Equiv.prod_comp s fun i => b (e•x i)
  clear_value χ
  have cc := χs.c
  --> cc : Continuous χ
  obtain ⟨C,hC⟩ := (χs.s.fderiv ℝ).exists_bound_of_continuous χs.cd
  --> C : ℝ;  hC : ∀ (x : Cf), ‖fderiv ℝ χ x‖ ≤ C
  let f (e : ℝ) x := χ (e•x)*ψ x
  have T {g : Cf → ℝ} (i : Integrable g) : Tendsto (fun e : ℝ => ∫ x,χ (e•x)^2*g x) (𝓝 0) (𝓝 (∫ x,g x)) :=
    by
     have Q := (continuous_of_dominated (F:=fun (e : ℝ) x => χ (e•x)^2*g x) (fun e => (Continuous.aestronglyMeasurable (by fun_prop)).mul i.1) (fun e => .of_forall fun x => by rw [norm_mul,norm_of_nonneg (sq_nonneg _)]; exact mul_le_of_le_one_left (norm_nonneg _) (χ1 _)) i.norm (.of_forall fun x => by fun_prop))
     --> Q : Continuous fun x => ∫ (a : Cf), χ (x • a) ^ 2 * g a ∂volume
     exact Q.tendsto' _ _ (by simp only [zero_smul,χ0,one_pow,one_mul])
  obtain ⟨B,hB⟩ := WS_b r
  --> B : ℝ;  hB : ∀ (x : Cf), ‖WS r x‖ ≤ B
  have wi : Integrable fun x => WS r (x-fun _ => d)*ψ x^2 := I.i.bdd_mul ((WS_c r).comp (by fun_prop)).aestronglyMeasurable (.of_forall fun _ => hB _)
  --> wi : Integrable (fun x => WS r (x - fun x => d) * ψ x ^ 2) volume
  have t := T I.i; rw [I.e] at t
  --> t : Tendsto (fun e => ∫ (x : Cf), χ (e • x) ^ 2 * ψ x ^ 2) (𝓝 0) (𝓝 N)
  have z : Tendsto (fun e : ℝ => 0.50008*27*100001*e^2*C^2*N+0.5001*∑ i,K i) (𝓝 0) (𝓝 (0.5001*∑ i,K i)) := Continuous.tendsto' (by fun_prop) _ _ (by simp)
  obtain ⟨e,e0,e1,e2⟩ := ((t.eventually_const_lt n).and ((z.add (T wi)).eventually_lt (t.const_mul E) (by linarith [wi.hI.le J l]))).exists_gt
  --> e : ℝ;  e0 : 0 < e;  e1 : 0 < ∫ (x : Cf), χ (e • x) ^ 2 * ψ x ^ 2
  --> e2 : 0.50008 * 27 * 100001 * e ^ 2 * C ^ 2 * N + 0.5001 * ∑ i, K i + ∫ (x : Cf), χ (e • x) ^ 2 * (WS r (x - fun x => d) * ψ x ^ 2) < E * ∫ (x : Cf), χ (e • x) ^ 2 * ψ x ^ 2
  have fc : ContDiff ℝ (⊤:ℕ∞) (f e) := by fun_prop
  have fs : Sm (f e) := ⟨fc.of_le (by simp),(χs.s.comp_smul e0.ne').mul_right⟩
  refine up0 r E d fc fs.s (fun i j a b x => by simp only [f,χp,p i j a b,mul_neg]) (by simpa only [f,mul_pow] using e1) ?_
  --> ⊢ (0.50008 * ∑ i, ∫ (x : Cf), Ki (f e) i x) + ∫ (x : Cf), WS r (x - fun x => d) * f e x ^ 2 ≤ E * ∫ (x : Cf), f e x ^ 2
  have Q i := (fs.ki i).hI.le (((k i).mul 1.00001).add (I.mul (3*100001*e^2*C^2))) fun x => by
    --> i : Fin 9;  x : Cf  ⊢ Ki (f e) i x ≤ 1.00001 * Ki ψ i x + 3 * 100001 * e ^ 2 * C ^ 2 * ψ x ^ 2
    have A (v : Cf) (hv : ‖v‖=1) : fderiv ℝ (f e) x v^2≤1.00001*fderiv ℝ ψ x v^2+100001*e^2*C^2*ψ x^2 := by
      have := (lineD χs.df (e•x) (e•v)).fun_mul (lineD (c.differentiable (by simp)) x v)
      --> this : HasDerivAt (fun i => χ (e • x + i • e • v) * ψ (x + i • v)) ((fderiv ℝ χ (e • x)) (e • v) * ψ (x + 0 • v) + χ (e • x + 0 • e • v) * (fderiv ℝ ψ x) v) 0
      rw [(lineD fs.df x v).unique (this.congr_of_eventuallyEq (.of_forall fun t => by simp only [f,smul_add,smul_comm e t]))]
      --> ⊢ ((fderiv ℝ χ (e • x)) (e • v) * ψ (x + 0 • v) + χ (e • x + 0 • e • v) * (fderiv ℝ ψ x) v) ^ 2 ≤ …
      have u := pow_le_pow_left₀ (norm_nonneg _) (((fderiv ℝ χ (e•x)).unit_le_opNorm v hv.le).trans (hC _)) 2
      --> u : ‖(fderiv ℝ χ (e • x)) v‖ ^ 2 ≤ C ^ 2
      simp only [zero_smul,add_zero,map_smul,smul_eq_mul,norm_eq_abs,sq_abs] at u ⊢
      --> u : (fderiv ℝ χ (e • x)) v ^ 2 ≤ C ^ 2
      --> ⊢ (e * (fderiv ℝ χ (e • x)) v * ψ x + χ (e • x) * (fderiv ℝ ψ x) v) ^ 2 ≤ …
      linear_combination 100001*e^2*ψ x^2*u+1.00001*fderiv ℝ ψ x v^2*χ1 (e•x)+1e-5*sq_nonneg (χ (e•x)*fderiv ℝ ψ x v-100000*e*ψ x*fderiv ℝ χ (e•x) v)
    refine (sum_le_sum fun k _ => A _ (by simp [Pi.norm_single])).trans ?_
    --> ⊢ ∑ i_1, (1.00001 * (fderiv ℝ ψ x) (Pi.single i (e3 i_1)) ^ 2 + 100001 * e ^ 2 * C ^ 2 * ψ x ^ 2) ≤ …
    simp only [Ki,Fin.sum_univ_three]; /-> ⊢ 1.00001 * (fderiv ℝ ψ x) (Pi.single i (e3 0)) ^ 2 + 100001 * e ^ 2 * C ^ 2 * ψ x ^ 2 + (1.00001 * (fderiv ℝ ψ x) (Pi.single i (e3 1)) ^ 2 + 100001 * e ^ 2 * C ^ 2 * ψ x ^ 2) + (1.00001 * (fderiv ℝ ψ x) (Pi.single i (e3 2)) ^ 2 + 100001 * e ^ 2 * C ^ 2 * ψ x ^ 2) ≤ 1.00001 * ((fderiv ℝ ψ x) (Pi.single i (e3 0)) ^ 2 + (fderiv ℝ ψ x) (Pi.single i (e3 1)) ^ 2 + (fderiv ℝ ψ x) (Pi.single i (e3 2)) ^ 2) + … -/ linarith
  --> Q : ∀ (i : Fin 9), ∫ (x : Cf), Ki (f e) i x ≤ 1.00001 * K i + 3 * 100001 * e ^ 2 * C ^ 2 * N
  have Q := sum_le_sum (s:=univ) fun i _ => Q i
  --> Q : ∑ i, ∫ (x : Cf), Ki (f e) i x ≤ ∑ i, (1.00001 * K i + 3 * 100001 * e ^ 2 * C ^ 2 * N)
  have P := Kp ψ
  --> P : 0 ≤ ∑ i, ∫ (x : Cf), Ki ψ i x
  simp only [(k _).e] at P
  --> P : 0 ≤ ∑ x, K x
  simp only [sum_add_distrib,←mul_sum,sum_const,card_univ,Fintype.card_fin,nsmul_eq_mul,Nat.cast_ofNat] at Q
  --> Q : ∑ i, ∫ (x : Cf), Ki (f e) i x ≤ 1.00001 * ∑ i, K i + 3 * 100001 * e ^ 2 * C ^ 2 * (9 * N)
  simp_rw [show ∀ a x,a*f e x^2=χ (e•x)^2*(a*ψ x^2) by intros; simp only [f]; ring,show ∀ x,f e x^2=χ (e•x)^2*ψ x^2 from fun _ => mul_pow _ _ _]
  --> ⊢ … + ∫ (x : Cf), χ (e • x) ^ 2 * (WS r (x - fun x => d) * ψ x ^ 2) ≤ E * ∫ (x : Cf), χ (e • x) ^ 2 * ψ x ^ 2
  linarith
abbrev Pm := Equiv.Perm (Fin 9)
def Gd (σ : Pm) := ∀ i,(σ i).val/5=i.val/5
open Classical in
def sg (σ : Pm) : ℝ := if Gd σ then ((Equiv.Perm.sign σ:ℤ):ℝ) else 0
lemma exG : ∃ s : Finset Pm,∀ σ,σ∈s ↔ Gd σ := (Set.toFinite {σ | Gd σ}).exists_finset
def GP := exG.choose
lemma mG {σ} : σ∈GP ↔ Gd σ := exG.choose_spec σ
def sn (σ : Pm) : ℝ := ((Equiv.Perm.sign σ:ℤ):ℝ)
lemma sn2 (σ) : sn σ*sn σ=1 := by unfold sn; rcases Int.units_eq_one_or (Equiv.Perm.sign σ) with h|h <;> simp [h]
lemma sns (σ) {i j} (h : i≠j) : sn (σ*Equiv.swap i j)= -sn σ := by simp [sn,h]
lemma Gs {σ} (h : σ∈GP) (i j) : σ*Equiv.swap i j∈GP ↔ i.val/5=j.val/5 := by
  simp only [mG,Gd,Equiv.Perm.mul_apply] at *; simp only [h]
  --> h : ∀ (i : Fin 9), ↑(σ i) / 5 = ↑i / 5
  --> ⊢ (∀ (i_1 : Fin 9), ↑((Equiv.swap i j) i_1) / 5 = ↑i_1 / 5) ↔ ↑i / 5 = ↑j / 5
  exact ⟨fun k => by simpa using k j,fun e k => by rw [Equiv.swap_apply_def]; /-> e : ↑i / 5 = ↑j / 5;  k : Fin 9  ⊢ ↑(if k = i then j else if k = j then i else k) / 5 = ↑k / 5 -/ split_ifs <;> omega⟩
def Sl (φ : Fin 9 → Space → ℝ) (x : Cf) := ∑ σ∈GP,sn σ*∏ k,φ (σ k) (x k)
def S1 (φ g : Fin 9 → Space → ℝ) (i) (x : Cf) := ∑ σ∈GP,sn σ*(g (σ i) (x i)*∏ k∈univ.erase i,φ (σ k) (x k))
lemma Sl1 (φ i x) : Sl φ x=S1 φ φ i x := sum_congr rfl fun σ _ => by rw [←mul_prod_erase _ _ (mem_univ i)]
lemma Slp (φ) : Pauli 5 (Sl φ) := fun i j a b x => by
  --> ⊢ Sl φ (x ∘ ⇑(Equiv.swap i j)) = -Sl φ x
  have e : i.val/5=j.val/5 := by omega
  rw [Sl,Sl,←sum_neg_distrib]
  --> ⊢ ∑ σ ∈ GP, sn σ * ∏ k, φ (σ k) ((x ∘ ⇑(Equiv.swap i j)) k) = ∑ x_1 ∈ GP, -(sn x_1 * ∏ k, φ (x_1 k) (x k))
  refine sum_equiv (Equiv.mulRight (Equiv.swap i j)) (fun σ => ⟨fun h => (Gs h i j).2 e,fun h => by simpa using (Gs h i j).2 e⟩) fun σ _ => ?_
  --> σ : Pm;  x✝ : σ ∈ GP
  --> ⊢ … = -(sn ((Equiv.mulRight (Equiv.swap i j)) σ) * ∏ k, φ (((Equiv.mulRight (Equiv.swap i j)) σ) k) (x k))
  rw [←Equiv.prod_comp (Equiv.swap i j)]; /-> ⊢ sn σ * ∏ i_1, φ (σ ((Equiv.swap i j) i_1)) ((x ∘ ⇑(Equiv.swap i j)) ((Equiv.swap i j) i_1)) = … -/ simp [sns _ a]
lemma pr1 {f : Fin 9 → Space → ℝ} {a : Fin 9 → ℝ} (h : ∀ k,HI (f k) (a k)) {g : Space → ℝ} {b} (G : HI g b) (i) : HI (fun x : Cf => g (x i)*∏ k∈univ.erase i,f k (x k)) (b*∏ k∈univ.erase i,a k) := by
  have H k : HI (update f i g k) (update a i b k) := by by_cases e : k=i <;> simp [e,h,G]
  refine HI.cg ⟨Integrable.fintype_prod fun k => (H k).i,integral_fintype_prod_volume_eq_prod _⟩ (fun x => ?_) ?_ <;> rw [←mul_prod_erase _ _ (mem_univ i)] <;> refine congrArg₂ _ (by simp [G.e]) (prod_congr rfl fun k hk => by simp [ne_of_mem_erase hk,(h k).e])
lemma pr2 {f : Fin 9 → Space → ℝ} {a : Fin 9 → ℝ} (h : ∀ k,HI (f k) (a k)) {i j} (e : i≠j) {s b} (hs : 0≤ s) {V : Space → ℝ} (v : ∀ y,HI (fun z => ga s y z*f j z) (V y)) (G : HI (fun y => V y*f i y) b) :
    HI (fun x : Cf => ga s (x i) (x j)*∏ k,f k (x k)) (b*∏ k∈(univ.erase j).erase i,a k) := by
  have I : Integrable fun x : Cf => ga s (x i) (x j)*∏ k,f k (x k) := (Integrable.fintype_prod fun k => (h k).i).bdd_mul (c:=1) (Continuous.aestronglyMeasurable (by unfold ga; fun_prop)) (.of_forall fun x => by rw [norm_of_nonneg (ga_p _ _ _).le]; /-> x : Cf  ⊢ ga s (x i) (x j) ≤ 1 -/ exact ga_1 hs _ _)
  have H k : HI (fun y => (if k=i then V y else 1)*f k y) (update a i b k) := by by_cases e : k=i <;> simp [e,h,G]
  obtain ⟨ρ,R⟩ : ∃ ρ : Space → ℝ,HI ρ 1 := ⟨_,((ga_i one_pos 0).mul _).cg (fun _ => rfl) (inv_mul_cancel₀ (nn_p one_pos).ne')⟩
  have m : i∈univ.erase j := by simpa
  refine ⟨I,(sub_eq_zero.1 (fib0 (I.hI.sub (pr1 H R j)) j fun x => ?_)).trans (by rw [one_mul,prod_update_of_mem m,sdiff_singleton_eq_erase])⟩
  --> x : Fin 9 → Space
  --> ⊢ ∫ (y : Space), ga s (update x j y i) (update x j y j) * ∏ k, f k (update x j y k) - ρ (update x j y j) * ∏ k ∈ univ.erase j, (if k = i then V (update x j y k) else 1) * f k (update x j y k) = 0
  refine ((((v (x i)).sub (R.mul (V (x i)))).mul (∏ k∈univ.erase j,f k (x k))).cg (fun y => ?_) (by simp)).e
  --> y : Space  ⊢ (∏ k ∈ univ.erase j, f k (x k)) * (ga s (x i) y * f j y - V (x i) * ρ y) = …
  have : ∏ k∈univ.erase j,f k (update x j y k)=∏ k∈univ.erase j,f k (x k) := prod_congr rfl fun k hk => by simp [ne_of_mem_erase hk]
  rw [←mul_prod_erase _ _ (mem_univ j),prod_mul_distrib,this,prod_ite_eq',if_pos m,update_self,update_of_ne e]; /-> ⊢ … = ga s (x i) y * (f j y * ∏ k ∈ univ.erase j, f k (x k)) - ρ y * (V (x i) * ∏ k ∈ univ.erase j, f k (x k)) -/ ring
lemma pm2 {σ τ : Pm} {i j} (h : ∀ k,k≠i → k≠j → σ k=τ k) : τ=σ ∨ τ=σ*Equiv.swap i j := …  -- left out, as it's proved elsewhere
def ON (φ : Fin 9 → Space → ℝ) := ∀ a b,HI (fun y => φ a y*φ b y) (if a.val%5=b.val%5 then 1 else 0)
lemma ON.g {φ} (o : ON φ) {σ τ} (s : σ∈GP) (t : τ∈GP) (k) : HI (fun y => φ (σ k) y*φ (τ k) y) (if σ k=τ k then 1 else 0) :=
  (o _ _).cg (fun _ => rfl) (if_congr (by have := mG.1 s k; have := mG.1 t k; omega) rfl rfl)
lemma ON.one {φ} (o : ON φ) {g : Fin 9 → Space → ℝ} {W : Space → ℝ} {M : Fin 9 → Fin 9 → ℝ} (h : ∀ a b,HI (fun y => W y*(g a y*g b y)) (M a b)) (i) : HI (fun x => W (x i)*S1 φ g i x^2) (∑ σ∈GP,M (σ i) (σ i)) := by
  refine (HI.sum GP fun σ s => HI.sum GP fun τ t => (pr1 (o.g s t) (h (σ i) (τ i)) i).mul (sn σ*sn τ)).cg (fun x => ?_) (sum_congr rfl fun σ s => ?_)
  --> x : Cf
  --> ⊢ ∑ i_1 ∈ GP, ∑ i_2 ∈ GP, sn i_1 * sn i_2 * (W (x i) * (g (i_1 i) (x i) * g (i_2 i) (x i)) * ∏ k ∈ univ.erase i, φ (i_1 k) (x k) * φ (i_2 k) (x k)) = W (x i) * S1 φ g i x ^ 2
  · rw [S1,sq,sum_mul_sum]; simp only [mul_sum,prod_mul_distrib]; congr! 2; /-> x✝¹ : Pm;  a✝¹ : x✝¹ ∈ GP;  x✝ : Pm;  a✝ : x✝ ∈ GP  ⊢ sn x✝¹ * sn x✝ * (W (x i) * (g (x✝¹ i) (x i) * g (x✝ i) (x i)) * ((∏ x_1 ∈ univ.erase i, φ (x✝¹ x_1) (x x_1)) * ∏ x_1 ∈ univ.erase i, φ (x✝ x_1) (x x_1))) = W (x i) * (sn x✝¹ * (g (x✝¹ i) (x i) * ∏ k ∈ univ.erase i, φ (x✝¹ k) (x k)) * (sn x✝ * (g (x✝ i) (x i) * ∏ k ∈ univ.erase i, φ (x✝ k) (x k)))) -/ ring
  --> σ : Pm;  s : σ ∈ GP
  --> ⊢ ∑ i_1 ∈ GP, sn σ * sn i_1 * (M (σ i) (i_1 i) * ∏ k ∈ univ.erase i, if σ k = i_1 k then 1 else 0) = M (σ i) (σ i)
  · rw [sum_eq_single_of_mem σ s]; /-> ⊢ sn σ * sn σ * (M (σ i) (σ i) * ∏ k ∈ univ.erase i, if σ k = σ k then 1 else 0) = M (σ i) (σ i) -/ · simp [sn2]
    --> ⊢ ∀ b ∈ GP, b ≠ σ → sn σ * sn b * (M (σ i) (b i) * ∏ k ∈ univ.erase i, if σ k = b k then 1 else 0) = 0
    intro τ _ n
    --> τ : Pm;  a✝ : τ ∈ GP;  n : τ ≠ σ
    --> ⊢ sn σ * sn τ * (M (σ i) (τ i) * ∏ k ∈ univ.erase i, if σ k = τ k then 1 else 0) = 0
    rw [prod_boole,if_neg]; /-> ⊢ sn σ * sn τ * (M (σ i) (τ i) * 0) = 0 -/ · simp
    --> ⊢ ¬∀ i_1 ∈ univ.erase i, σ i_1 = τ i_1
    intro h; have := pm2 (i:=i) (j:=i) fun k a _ => h k (by simpa)
    --> h : ∀ i_1 ∈ univ.erase i, σ i_1 = τ i_1;  this : τ = σ ∨ τ = σ * Equiv.swap i i  ⊢ False
    exact n (this.elim id fun h => by rw [h,Equiv.swap_self]; /-> h : τ = σ * Equiv.swap i i  ⊢ σ * Equiv.refl (Fin 9) = σ -/ rfl)
lemma ON.two {φ} (o : ON φ) {s} (hs : 0≤ s) {V : Fin 9 → Fin 9 → Space → ℝ} {M : Fin 9 → Fin 9 → Fin 9 → Fin 9 → ℝ} (v : ∀ c d y,HI (fun z => ga s y z*(φ c z*φ d z)) (V c d y)) (h : ∀ a b c d,HI (fun y => V c d y*(φ a y*φ b y)) (M a b c d)) {i j} (e : i≠j) :
    HI (fun x => ga s (x i) (x j)*Sl φ x^2) (∑ σ∈GP,(M (σ i) (σ i) (σ j) (σ j)-if (σ i).val/5=(σ j).val/5 then M (σ i) (σ j) (σ j) (σ i) else 0)) := by
  refine (HI.sum GP fun σ s => HI.sum GP fun τ t => (pr2 (o.g s t) e hs (v (σ j) (τ j)) (h (σ i) (τ i) _ _)).mul (sn σ*sn τ)).cg (fun x => ?_) (sum_congr rfl fun σ s => ?_)
  --> x : Cf
  --> ⊢ ∑ i_1 ∈ GP, ∑ i_2 ∈ GP, sn i_1 * sn i_2 * (ga s (x i) (x j) * ∏ k, φ (i_1 k) (x k) * φ (i_2 k) (x k)) = ga s (x i) (x j) * Sl φ x ^ 2
  · rw [Sl,sq,sum_mul_sum]; simp only [mul_sum,prod_mul_distrib]; congr! 2; /-> x✝¹ : Pm;  a✝¹ : x✝¹ ∈ GP;  x✝ : Pm;  a✝ : x✝ ∈ GP  ⊢ sn x✝¹ * sn x✝ * (ga s (x i) (x j) * ((∏ x_1, φ (x✝¹ x_1) (x x_1)) * ∏ x_1, φ (x✝ x_1) (x x_1))) = ga s (x i) (x j) * ((sn x✝¹ * ∏ k, φ (x✝¹ k) (x k)) * (sn x✝ * ∏ k, φ (x✝ k) (x k))) -/ ring
  --> hs : 0 ≤ s✝;  v : ∀ (c d : Fin 9) (y : Space), HI (fun z => ga s✝ y z * (φ c z * φ d z)) (V c d y)
  --> σ : Pm;  s : σ ∈ GP
  --> ⊢ ∑ i_1 ∈ GP, sn σ * sn i_1 * (M (σ i) (i_1 i) (σ j) (i_1 j) * ∏ k ∈ (univ.erase j).erase i, if σ k = i_1 k then 1 else 0) = M (σ i) (σ i) (σ j) (σ j) - …
  · trans ∑ τ∈GP,((if τ=σ then M (σ i) (σ i) (σ j) (σ j) else 0)-if τ=σ*Equiv.swap i j then M (σ i) (σ j) (σ j) (σ i) else 0)
    --> ⊢ … = ∑ τ ∈ GP, ((if τ = σ then M (σ i) (σ i) (σ j) (σ j) else 0) - if τ = σ * Equiv.swap i j then M (σ i) (σ j) (σ j) (σ i) else 0)
    · refine sum_congr rfl fun τ _ => ?_
      --> τ : Pm;  x✝ : τ ∈ GP
      --> ⊢ sn σ * sn τ * (M (σ i) (τ i) (σ j) (τ j) * ∏ k ∈ (univ.erase j).erase i, if σ k = τ k then 1 else 0) = … - …
      by_cases a : τ=σ
      --> a : τ = σ
      · simp [a,sn2,e]
      --> a : ¬τ = σ
      by_cases b : τ=σ*Equiv.swap i j
      --> b : τ = σ * Equiv.swap i j
      · rw [prod_eq_one fun k hk => by simp at hk; simp [b,Equiv.swap_apply_def,hk]]; /-> ⊢ sn σ * sn τ * (M (σ i) (τ i) (σ j) (τ j) * 1) = … -/ simp [b,sns _ e,sn2,e]
      --> b : ¬τ = σ * Equiv.swap i j
      rw [prod_boole,if_neg fun h => (pm2 (i:=i) (j:=j) fun k c d => h k (by simp [c,d])).elim a b]; /-> ⊢ sn σ * sn τ * (M (σ i) (τ i) (σ j) (τ j) * 0) = … -/ simp [a,b]
    --> ⊢ ∑ τ ∈ GP, ((if τ = σ then M (σ i) (σ i) (σ j) (σ j) else 0) - if τ = σ * Equiv.swap i j then M (σ i) (σ j) (σ j) (σ i) else 0) = …
    · simp only [sum_sub_distrib,sum_ite_eq',s,if_true,Gs s,mG.1 s _]
lemma Slc {φ : Fin 9 → Space → ℝ} (h : ∀ a,ContDiff ℝ (⊤:ℕ∞) (φ a)) : ContDiff ℝ (⊤:ℕ∞) (Sl φ) := …  -- left out, as it's much like another proof
lemma Sld {φ g : Fin 9 → Space → ℝ} (h : ∀ a,ContDiff ℝ (⊤:ℕ∞) (φ a)) {v : Space} (d : ∀ a y,HasDerivAt (fun t : ℝ => φ a (y+t•v)) (g a y) 0) (i x) : fderiv ℝ (Sl φ) x (Pi.single i v)=S1 φ g i x := by
  refine (lineD ((Slc h).differentiable (by simp)) _ _).unique ((HasDerivAt.fun_sum (u:=GP) fun σ _ => ((d (σ i) (x i)).mul_const (∏ k∈univ.erase i,φ (σ k) (x k))).const_mul (sn σ)).congr_of_eventuallyEq (.of_forall fun t => ?_))
  --> t : ℝ
  --> ⊢ (fun t => Sl φ (x + t • Pi.single i v)) t = (fun y => ∑ i_1 ∈ GP, sn i_1 * (φ (i_1 i) (x i + y • v) * ∏ k ∈ univ.erase i, φ (i_1 k) (x k))) t
  simp only [Sl1 φ i,S1]
  --> ⊢ ∑ σ ∈ GP, sn σ * (φ (σ i) ((x + t • Pi.single i v) i) * ∏ k ∈ univ.erase i, φ (σ k) ((x + t • Pi.single i v) k)) = ∑ i_1 ∈ GP, sn i_1 * (φ (i_1 i) (x i + t • v) * ∏ k ∈ univ.erase i, φ (i_1 k) (x k))
  exact sum_congr rfl fun σ _ => congrArg _ (congrArg₂ _ (by simp) (prod_congr rfl fun k hk => by simp [ne_of_mem_erase hk]))
end

noncomputable section
open MeasureTheory Real Finset Numerics Filter Topology Function
lemma ERe (g p q r s) : ER g p q r s=qqE g p q r s := by
  have a p q : pa p q=pa q p := by simp only [pa,add_comm]
  have b p q : pu g p q=pu g q p := by simp only [pu,cc,add_comm]
  have c p q : pk g p q=pk g q p := by simp only [pk,kk,rd]; congr 1; /-> ⊢ -(ba p * ba q / (ba p + ba q)) * (bz g p - bz g q) ^ 2 = -(ba q * ba p / (ba q + ba p)) * (bz g q - bz g p) ^ 2 -/ ring
  have d r s : qqE g q p r s=qqE g p q r s := by simp only [qqE,a q p,b q p,c q p]
  have e p q : qqE g p q s r=qqE g p q r s := by simp only [qqE,qqw,a s r,b s r,c s r]
  rcases le_total p q with h|h <;> rcases le_total r s with k|k <;> simp [ER,qqT,h,k,d,e]
lemma g2 {s : ℝ} (h : 0< s) (c p q : ℝ) : HI (fun x : ℝ => (x-p)*(x-q)*exp (-s*(x-c)^2)) ((1/(2*s)+(c-p)*(c-q))*√(π/s)) := by
  have a := g1 h c
  --> a : HI (fun x => rexp (-s * (x - c) ^ 2)) √(π / s)
  have b := ((integrable_mul_exp_neg_mul_sq h).comp_sub_right c).hI
  --> b : HI (fun t => (t - c) * rexp (-s * (t - c) ^ 2)) (∫ (x : ℝ), (x - c) * rexp (-s * (x - c) ^ 2))
  have d := ((integrable_rpow_mul_exp_neg_mul_sq h (s:=2) (by norm_num)).comp_sub_right c).hI
  --> d : HI (fun t => (t - c) ^ 2 * rexp (-s * (t - c) ^ 2)) (∫ (x : ℝ), (x - c) ^ 2 * rexp (-s * (x - c) ^ 2))
  simp only [rpow_two] at d
  --> d : HI (fun t => (t - c) ^ 2 * rexp (-s * (t - c) ^ 2)) (∫ (t : ℝ), (t - c) ^ 2 * rexp (-s * (t - c) ^ 2))
  have I := (a.sub ((d.add (b.mul (2*c-p-q))).mul (2*s))).i
  --> I : Integrable (fun x => rexp (-s * (x - c) ^ 2) - 2 * s * ((x - c) ^ 2 * rexp (-s * (x - c) ^ 2) + (2 * c - p - q) * ((x - c) * rexp (-s * (x - c) ^ 2)))) volume
  have z := integral_eq_zero_of_hasDerivAt_of_integrable (fun x => by
    --> x : ℝ
    --> ⊢ HasDerivAt (fun x => (x - c) * rexp (-s * (x - c) ^ 2) + (2 * c - p - q) * rexp (-s * (x - c) ^ 2)) (rexp (-s * (x - c) ^ 2) - 2 * s * ((x - c) ^ 2 * rexp (-s * (x - c) ^ 2) + (2 * c - p - q) * ((x - c) * rexp (-s * (x - c) ^ 2)))) x
    have u := (hasDerivAt_id' x).sub_const c
    --> u : HasDerivAt (fun x => x - c) 1 x
    have e := ((u.fun_pow 2).const_mul (-s)).exp
    --> e : HasDerivAt (fun x => rexp (-s * (x - c) ^ 2)) (rexp (-s * (x - c) ^ 2) * (-s * (↑2 * (x - c) ^ (2 - 1) * 1))) x
    exact ((u.fun_mul e).fun_add (e.const_mul (2*c-p-q))).congr_deriv (by norm_num; ring)) I (b.add (a.mul (2*c-p-q))).i
  --> z : ∫ (x : ℝ), rexp (-s * (x - c) ^ 2) - 2 * s * ((x - c) ^ 2 * rexp (-s * (x - c) ^ 2) + (2 * c - p - q) * ((x - c) * rexp (-s * (x - c) ^ 2))) = 0
  exact ((a.mul (1/(2*s)+(c-p)*(c-q))).sub (HI.mul ⟨I,z⟩ (1/(2*s)))).cg (fun x => by field_simp; ring) (by ring)
def dga (a u : ℝ) (k : Fin 3) (x : Space) := -2*a*(x k-ax u k)*ga a (ax u) x
def tk (a u b v : ℝ) (k : Fin 3) := 4*a*b*ov a u b v*(1/(2*(a+b))+(ax (cc a u b v) k-ax u k)*(ax (cc a u b v) k-ax v k))
lemma g3 {s} (h : 0< s) (c : Space) (p q k) : HI (fun x : Space => (x k-p)*(x k-q)*ga s c x) ((1/(2*s)+(c k-p)*(c k-q))*nn s) := by
  have H l : HI (fun x : ℝ => (if l=k then (x-p)*(x-q) else 1)*exp (-s*(x-c l)^2)) ((if l=k then 1/(2*s)+(c l-p)*(c l-q) else 1)*√(π/s)) := by
    split_ifs
    --> h✝ : l = k
    --> ⊢ HI (fun x => (x - p) * (x - q) * rexp (-s * (x - c.ofLp l) ^ 2)) ((1 / (2 * s) + (c.ofLp l - p) * (c.ofLp l - q)) * √(π / s))
    exacts [g2 h _ _ _,by simpa only [one_mul] using g1 h _]
  refine (HI.p3 H).cg (fun x => ?_) ?_ <;> simp only [prod_mul_distrib,prod_ite_eq',mem_univ,if_true]
  --> x : Space  ⊢ (x.ofLp k - p) * (x.ofLp k - q) * ∏ x_1, rexp (-s * (x.ofLp x_1 - c.ofLp x_1) ^ 2) = …
  · simp only [ga,n3,Fin.prod_univ_three,←exp_add,PiLp.sub_apply]; congr 2; /-> ⊢ -s * (x.ofLp 0 - c.ofLp 0) ^ 2 + -s * (x.ofLp 1 - c.ofLp 1) ^ 2 + -s * (x.ofLp 2 - c.ofLp 2) ^ 2 = -s * ((x.ofLp 0 - c.ofLp 0) ^ 2 + (x.ofLp 1 - c.ofLp 1) ^ 2 + (x.ofLp 2 - c.ofLp 2) ^ 2) -/ ring
  --> ⊢ … * ∏ x, √(π / s) = (1 / (2 * s) + (c.ofLp k - p) * (c.ofLp k - q)) * nn s
  · simp only [nn,prod_const]; /-> ⊢ … * √(π / s) ^ #univ = … * √(π / s) ^ 3 -/ rfl
lemma gk {a b} (h : 0< a+b) (u v k) : HI (fun x => 1*(dga a u k x*dga b v k x)) (tk a u b v k) :=
  ((g3 h (ax (cc a u b v)) (ax u k) (ax v k) k).mul (4*a*b*kk a u b v)).cg (fun x => by
    --> ⊢ 4 * a * b * kk a u b v * ((x.ofLp k - (ax u).ofLp k) * (x.ofLp k - (ax v).ofLp k) * ga (a + b) (ax (cc a u b v)) x) = 1 * (dga a u k x * dga b v k x)
    unfold dga; linear_combination -4*a*b*(x k-ax u k)*(x k-ax v k)*gmul h u v x) (by unfold tk ov; /-> ⊢ 4 * a * b * kk a u b v * ((1 / (2 * (a + b)) + ((ax (cc a u b v)).ofLp k - (ax u).ofLp k) * ((ax (cc a u b v)).ofLp k - (ax v).ofLp k)) * nn (a + b)) = 4 * a * b * (nn (a + b) * kk a u b v) * (1 / (2 * (a + b)) + ((ax (cc a u b v)).ofLp k - (ax u).ofLp k) * ((ax (cc a u b v)).ofLp k - (ax v).ofLp k)) -/ ring)
lemma gad (a u k y) : HasDerivAt (fun t : ℝ => ga a (ax u) (y+t•e3 k)) (dga a u k y) 0 :=
  (((((hasDerivAt_id' (0:ℝ)).smul_const (e3 k)).const_add y).sub_const (ax u)).norm_sq.const_mul (-a)).exp.congr_deriv (by simp [dga,ga,EuclideanSpace.inner_single_right]; /-> ⊢ rexp (-(a * ‖y - ax u‖ ^ 2)) * (a * (2 * (y.ofLp k - (ax u).ofLp k))) = 2 * a * (y.ofLp k - (ax u).ofLp k) * rexp (-(a * ‖y - ax u‖ ^ 2)) -/ ring)
def lc (c : ℕ → ℝ) (f : ℕ → Space → ℝ) (x) := ∑ p∈range 26,c p*f p x
def bl (c d : ℕ → ℝ) (M : ℕ → ℕ → ℝ) := ∑ p∈range 26,∑ q∈range 26,c p*d q*M p q
lemma bls {ι : Type} (s : Finset ι) (w : ι → ℝ) (c d) (M : ι → ℕ → ℕ → ℝ) : ∑ k∈s,w k*bl c d (M k)=bl c d fun p q => ∑ k∈s,w k*M k p q := by
  simp only [bl,mul_sum]; rw [sum_comm]; congr! 1; rw [sum_comm]; congr! 2; /-> x✝² : ℕ;  a✝² : x✝² ∈ range 26;  x✝¹ : ℕ;  a✝¹ : x✝¹ ∈ range 26;  x✝ : ι;  a✝ : x✝ ∈ s  ⊢ w x✝ * (c x✝² * d x✝¹ * M x✝ x✝² x✝¹) = c x✝² * d x✝¹ * (w x✝ * M x✝ x✝² x✝¹) -/ ring
lemma bil {W : Space → ℝ} {f : ℕ → Space → ℝ} {M : ℕ → ℕ → ℝ} (h : ∀ p<26,∀ q<26,HI (fun x => W x*(f p x*f q x)) (M p q)) (c d) : HI (fun x => W x*(lc c f x*lc d f x)) (bl c d M) :=
  (HI.sum _ fun p a => HI.sum _ fun q b => (h p (mem_range.1 a) q (mem_range.1 b)).mul (c p*d q)).cg (fun x => by rw [lc,lc,sum_mul_sum]; simp only [mul_sum]; congr! 2; ring) rfl
def bs (g p : ℕ) := ga (ba p) (ax (bz g p))
def orb (g : ℕ) (a : Fin 9) := lc (CO g (a.val%5)) (bs g)
lemma orbo (g) (B : ∀ p<26,0< ba p) (G : ∀ k<5,0< gn g k) : ON (orb g) := by
  have I c d := bil (W:=fun _ => 1) (f:=bs g) (M:=SS g) (fun p a q b => (gov (add_pos (B p a) (B q b)) _ _).cg (fun _ => (one_mul _).symm) rfl) c d
  --> I : ∀ (c d : ℕ → ℝ), HI (fun x => 1 * (lc c (bs g) x * lc d (bs g) x)) (bl c d (SS g))
  simp only [one_mul] at I
  --> I : ∀ (c d : ℕ → ℝ), HI (fun x => lc c (bs g) x * lc d (bs g) x) (bl c d (SS g))
  let u k := lc (GS g k) (bs g)
  have N k : HI (fun x => u k x*u k x) (gn g k) := I _ _
  have R k x : u k x=lc (co g k) (bs g) x-∑ l∈range k,bl (co g k) (GS g l) (SS g)/gn g l*u l x := by
    have e r : GS g k r=co g k r-∑ l∈range k,bl (co g k) (GS g l) (SS g)/gn g l*GS g l r := by
      rw [GS]; refine congrArg _ (sum_congr rfl fun l h => ?_); /-> l : ℕ;  h : l ∈ range k  ⊢ (if l < k then ((∑ p ∈ range 26, ∑ q ∈ range 26, co g k p * GS g l q * SS g p q) / ∑ p ∈ range 26, ∑ q ∈ range 26, GS g l p * GS g l q * SS g p q) * GS g l r else 0) = … -/ simp only [mem_range.1 h,if_true,dite_true,bl,gn]
    simp only [u,lc,e,sub_mul,sum_sub_distrib,sum_mul,mul_sum,mul_assoc]; /-> ⊢ ∑ x_1 ∈ range 26, co g k x_1 * bs g x_1 x - ∑ x_1 ∈ range 26, ∑ x_2 ∈ range k, bl (co g k) (GS g x_2) (SS g) / gn g x_2 * (GS g x_2 x_1 * bs g x_1 x) = ∑ p ∈ range 26, co g k p * bs g p x - ∑ x_1 ∈ range k, ∑ i ∈ range 26, bl (co g k) (GS g x_1) (SS g) / gn g x_1 * (GS g x_1 i * bs g i x) -/ rw [sum_comm]
  have O n : n≤5 → ∀ k< n,∀ l< n,HI (fun x => u k x*u l x) (if k=l then gn g k else 0) := by
    induction n with
    --> ⊢ 0 ≤ 5 → ∀ k < 0, ∀ l < 0, HI (fun x => u k x * u l x) (if k = l then gn g k else 0)
    | zero => simp
    | succ n ih =>
      --> ih : n ≤ 5 → ∀ k < n, ∀ l < n, HI (fun x => u k x * u l x) (if k = l then gn g k else 0)
      --> ⊢ n + 1 ≤ 5 → ∀ k < n + 1, ∀ l < n + 1, HI (fun x => u k x * u l x) (if k = l then gn g k else 0)
      intro h; have ih := ih (by omega)
      --> h : n + 1 ≤ 5;  ih : ∀ k < n, ∀ l < n, HI (fun x => u k x * u l x) (if k = l then gn g k else 0)
      have z l (hl : l< n) : HI (fun x => u n x*u l x) 0 := ((I (co g n) (GS g l)).sub (HI.sum (range n) fun k hk => (ih k (mem_range.1 hk) l hl).mul (bl (co g n) (GS g k) (SS g)/gn g k))).cg (fun x => by rw [R n]; simp only [sub_mul,sum_mul,mul_assoc,u]) (by simp [hl,(G l (by omega)).ne'])
      intro k a l b
      --> k : ℕ;  a : k < n + 1;  l : ℕ;  b : l < n + 1
      by_cases e : k=l
      --> e : k = l
      · simpa [e] using N l
      --> e : ¬k = l
      by_cases c : k=n
      --> c : k = n
      · rw [if_neg e,c]; /-> ⊢ HI (fun x => u n x * u l x) 0 -/ exact z l (by omega)
      --> c : ¬k = n
      by_cases d : l=n
      --> d : l = n
      · rw [if_neg e,d]; /-> ⊢ HI (fun x => u k x * u n x) 0 -/ exact (z k (by omega)).cg (fun _ => mul_comm _ _) rfl
      --> d : ¬l = n
      exact ih k (by omega) l (by omega)
  intro a b
  --> a b : Fin 9  ⊢ HI (fun y => orb g a y * orb g b y) (if ↑a % 5 = ↑b % 5 then 1 else 0)
  have e (a : Fin 9) x : orb g a x=u (a.val%5) x/√(gn g (a.val%5)) := by simp only [orb,u,lc,CO,sum_div,div_mul_eq_mul_div]
  refine ((O 5 le_rfl (a.val%5) (by omega) (b.val%5) (by omega)).mul (√(gn g (a.val%5))*√(gn g (b.val%5)))⁻¹).cg (fun x => by rw [e,e]; ring) ?_
  --> ⊢ ((√(gn g (↑a % 5)) * √(gn g (↑b % 5)))⁻¹ * if ↑a % 5 = ↑b % 5 then gn g (↑a % 5) else 0) = if ↑a % 5 = ↑b % 5 then 1 else 0
  have p := G (b.val%5) (by omega)
  --> p : 0 < gn g (↑b % 5)
  split_ifs with h
  --> h : ↑a % 5 = ↑b % 5  ⊢ (√(gn g (↑a % 5)) * √(gn g (↑b % 5)))⁻¹ * gn g (↑a % 5) = 1
  · rw [h,mul_self_sqrt p.le,inv_mul_cancel₀ p.ne']
  --> h : ¬↑a % 5 = ↑b % 5  ⊢ (√(gn g (↑a % 5)) * √(gn g (↑b % 5)))⁻¹ * 0 = 0
  · simp
lemma upper (F : Facts) (n) (hn : n<1501) (h E : ℝ) (h1 : 2.5≤ h) (h2 : h≤5.5) (hd : |h-hp n|≤0.001) (hE : EU n<E) : Up (h,8-h) E := by
  obtain ⟨-,-,-,-,-,-,-,-,-,Mi,⟨Ma,-⟩,⟨B,G⟩,-⟩ := id F
  --> Mi : ∀ t < 3, (∀ k < nt t, 0 ≤ mc t k ∧ 0 < ma t k) ∧ (∑ k ∈ range (nt t), mc t k / ma t k) * 2 ≤ gr 1300000 ∧ ∀ n < 1300000, (∑ k ∈ range (nt t), mc t k * rexp (-ma t k * gr n ^ 2)) * (gr (n + 1) + if t = 2 then 1001e-6 else 1e-6) ≤ 1
  --> Ma : ∀ k < 40, 0 ≤ uc k ∧ 0 ≤ ua k;  B : ∀ p < 26, 0 < ba p;  G : ∀ g < 16, ∀ k < 5, 0 < gn g k
  let g := (n+50)/100
  have o := orbo g B (G g (by omega))
  --> o : ON (orb g)
  have c a : ContDiff ℝ (⊤:ℕ∞) (orb g a) := by unfold orb lc bs ga; /-> ⊢ ContDiff ℝ ↑⊤ fun x => ∑ p ∈ range 26, CO g (↑a % 5) p * rexp (-ba p * ‖x - ax (bz g p)‖ ^ 2) -/ exact ContDiff.sum fun p _ => contDiff_const.mul (contDiff_const.mul ((contDiff_id.sub contDiff_const).norm_sq ℝ)).exp
  let C (a : Fin 9) := CO g (a.val%5)
  have P {p q} (a : p<26) (b : q<26) : 0< pa p q := add_pos (B p a) (B q b)
  have m {p q} (a : p<26) (b : q<26) x : bs g p x*bs g q x=pk g p q*ga (pa p q) (ax (pu g p q)) x := gmul (P a b) _ _ _
  have A {p q} (a : p<26) (b : q<26) {s} (hs : 0≤ s) u : HI (fun x => ga s (ax u) x*(bs g p x*bs g q x)) (pk g p q*ov (pa p q) (pu g p q) s u) :=
    ((gov (add_pos_of_pos_of_nonneg (P a b) hs) _ u).mul _).cg (fun x => by rw [m a b]; ring) rfl
  have N : HI (fun x => Sl (orb g) x^2) GP.card := (o.one (W:=fun _ => 1) (fun a b => (o a b).mul 1) 0).cg (by simp [←Sl1]) (by simp)
  have N0 : (0:ℝ)<GP.card := Nat.cast_pos.2 (card_pos.2 ⟨1,mG.2 fun _ => rfl⟩)
  have K i : HI (Ki (Sl (orb g)) i) (∑ σ∈GP,bl (C (σ i)) (C (σ i)) (TT g)) := by
    refine (HI.sum univ fun k _ => (o.one (fun a b => bil (fun p a q b => gk (P a b) (bz g p) (bz g q) k) (C a) (C b)) i).mul 1).cg (fun x => sum_congr rfl fun k _ => ?_) ?_
    --> x : Cf;  k : Fin 3;  x✝ : k ∈ univ
    --> ⊢ 1 * (1 * S1 (orb g) (fun a => lc (C a) fun p => dga (ba p) (bz g p) k) i x ^ 2) = (fderiv ℝ (Sl (orb g)) x) (Pi.single i (e3 k)) ^ 2
    · rw [Sld c (g:=fun a => lc (C a) fun p => dga (ba p) (bz g p) k) fun a y => (show HasDerivAt (fun t : ℝ => orb g a (y+t•e3 k)) _ 0 by unfold orb lc bs; exact HasDerivAt.fun_sum fun p _ => (gad _ _ k y).const_mul _),one_mul,one_mul]
    --> ⊢ (∑ i_1, 1 * ∑ σ ∈ GP, bl (C (σ i)) (C (σ i)) fun p q => tk (ba p) (bz g p) (ba q) (bz g q) i_1) = ∑ σ ∈ GP, bl (C (σ i)) (C (σ i)) (TT g)
    · simp only [mul_sum]; rw [sum_comm]; refine sum_congr rfl fun σ _ => ?_
      --> σ : Pm;  x✝ : σ ∈ GP
      --> ⊢ (∑ x, 1 * bl (C (σ i)) (C (σ i)) fun p q => tk (ba p) (bz g p) (ba q) (bz g q) x) = bl (C (σ i)) (C (σ i)) (TT g)
      rw [bls]; refine sum_congr rfl fun p a => sum_congr rfl fun q b => congrArg _ ?_
      --> p : ℕ;  a : p ∈ range 26;  q : ℕ;  b : q ∈ range 26
      --> ⊢ (fun p q => ∑ k, 1 * tk (ba p) (bz g p) (ba q) (bz g q) k) p q = TT g p q
      have : 0< ba p+ba q := P (mem_range.1 a) (mem_range.1 b)
      simp [Fin.sum_univ_three,tk,TT,SS,ax,cc,rd]; field_simp; /-> ⊢ 4 * ba p * ba q * ov (ba p) (bz g p) (ba q) (bz g q) * ((ba p + ba q) * (1 + 1) + (ba p + ba q + 2 * (ba p * bz g p + ba q * bz g q - (ba p + ba q) * bz g p) * (ba p * bz g p + ba q * bz g q - (ba p + ba q) * bz g q))) = ba p * ba q * ov (ba p) (bz g p) (ba q) (bz g q) * 2 * ((ba p + ba q) * 6 - 4 * ba p * ba q * (bz g p - bz g q) ^ 2) -/ ring
  let w t u y := ∑ k∈range (nt t),mc t k*ga (ma t k) (ax u) y
  have v {p q} (a : p<26) (b : q<26) t (ht : t<3) u : HI (fun x => w t u x*(bs g p x*bs g q x)) (NV g t p q u) :=
    (HI.sum _ fun k hk => (A a b ((Mi t ht).1 k (mem_range.1 hk)).2.le u).mul (mc t k)).cg (fun x => by simp only [w,sum_mul,mul_assoc]) rfl
  let W y := 4*w 1 0 y+w 2 (hp n) y+4*w 1 8 y
  have V := o.one (g:=orb g) fun a b => bil (W:=W) (f:=bs g) (M:=VV n) (fun p a q b => ((((v a b 1 (by omega) 0).mul 4).add (v a b 2 (by omega) (hp n))).add ((v a b 1 (by omega) 8).mul 4)).cg (fun x => by simp only [W]; ring) rfl) (C a) (C b)
  --> V : ∀ (i : Fin 9), HI (fun x => W (x i) * S1 (orb g) (orb g) i x ^ 2) (∑ σ ∈ GP, bl (C (σ i)) (C (σ i)) (VV n))
  simp only [←Sl1] at V
  --> V : ∀ (i : Fin 9), HI (fun x => W (x i) * Sl (orb g) x ^ 2) (∑ σ ∈ GP, bl (C (σ i)) (C (σ i)) (VV n))
  have Wl y : W y≤VN (h,8-h) (y-ax h) := by
    have e u : y-ax h-ax u=y-ax (h+u) := by ext k; fin_cases k <;> simp [ax]; /-> ⊢ y.ofLp 2 - h - u = y.ofLp 2 - (h + u) -/ ring
    have : w 2 (hp n) y≤ sf (y-ax h) := by
      refine (minor F 2 (by omega) (norm_nonneg _)).trans (le_trans (one_div_le_one_div_of_le (by positivity) ?_) (sc_lo (norm_nonneg _)))
      --> ⊢ ‖y - ax h‖ + 1e-6 ≤ ‖y - ax (hp n)‖ + if 2 = 2 then 1001e-6 else 1e-6
      have := norm_sub_le_norm_sub_add_norm_sub y (ax (hp n)) (ax h)
      --> this : ‖y - ax h‖ ≤ ‖y - ax (hp n)‖ + ‖ax (hp n) - ax h‖
      rw [axd,abs_sub_comm] at this; rw [if_pos rfl]; /-> this : ‖y - ax h‖ ≤ ‖y - ax (hp n)‖ + |h - hp n|  ⊢ ‖y - ax h‖ + 1e-6 ≤ ‖y - ax (hp n)‖ + 1001e-6 -/ linarith
    have l u : w 1 u y≤_ := minor1 F 1 (by omega) (ax u) y
    --> l : ∀ (u : ℝ), w 1 u y ≤ sf (y - ax u)
    simp only [VN,e,W,add_neg_cancel,add_zero,add_sub_cancel]; /-> ⊢ 4 * w 1 0 y + w 2 (hp n) y + 4 * w 1 8 y ≤ 4 * sf (y - ax 0) + sf (y - ax h) + 4 * sf (y - ax 8) -/ linarith [l 0,l 8]
  let e (a b : Fin 9) := if a=b then 0 else EE g (a.val%5) (a.val%5) (b.val%5) (b.val%5)-if a.val/5=b.val/5 then EE g (a.val%5) (b.val%5) (b.val%5) (a.val%5) else 0
  let R (x : Cf) i j := if i=j then 0 else ∑ k∈range 40,uc k*ga (ua k) (x i) (x j)
  have T i j : HI (fun x => R x i j*Sl (orb g) x^2) (∑ σ∈GP,e (σ i) (σ j)) := by
    by_cases ij : i=j
    --> ij : i = j
    · simpa [R,e,ij] using N.mul 0
    --> ij : ¬i = j
    let M k a b c d := bl (C a) (C b) fun p q => bl (C c) (C d) fun r s => pk g r s*nn (ua k+pa r s)*(pk g p q*ov (pa p q) (pu g p q) (rd (ua k) (pa r s)) (pu g r s))
    have Me a b c d : ∑ k∈range 40,uc k*M k a b c d=EE g (a.val%5) (b.val%5) (c.val%5) (d.val%5) := by
      simp only [M,bls]; /-> ⊢ (bl (C a) (C b) fun p q => bl (C c) (C d) fun p_1 q_1 => ∑ k ∈ range 40, uc k * (pk g p_1 q_1 * nn (ua k + pa p_1 q_1) * (pk g p q * ov (pa p q) (pu g p q) (rd (ua k) (pa p_1 q_1)) (pu g p_1 q_1)))) = … -/ simp only [bl,EE,qqH,ERe,qqE,qqw,C,mul_assoc]
    have t k (hk : 0≤ ua k) := o.two hk (M:=M k) (V:=fun c d y => bl (C c) (C d) fun r s => pk g r s*nn (ua k+pa r s)*ga (rd (ua k) (pa r s)) (ax (pu g r s)) y)
      (fun c d y => bil (fun r a s b => ((gg (add_pos_of_nonneg_of_pos hk (P a b)) y (ax (pu g r s))).mul (pk g r s)).cg (fun x => by rw [m a b]; ring) (by ring)) _ _)
      (fun _ _ c d => bil (fun p a q b => (HI.sum (range 26) fun r hr => HI.sum (range 26) fun s hs => ((A a b (s:=rd (ua k) (pa r s)) (by have := P (mem_range.1 hr) (mem_range.1 hs); unfold rd; positivity) (pu g r s)).mul (pk g r s*nn (ua k+pa r s))).mul (C c r*C d s)).cg (fun x => by simp only [bl,sum_mul,mul_assoc]) rfl) _ _) ij
    --> t : ∀ (k : ℕ), 0 ≤ ua k → HI (fun x => ga (ua k) (x i) (x j) * Sl (orb g) x ^ 2) (∑ σ ∈ GP, (M k (σ i) (σ i) (σ j) (σ j) - if ↑(σ i) / 5 = ↑(σ j) / 5 then M k (σ i) (σ j) (σ j) (σ i) else 0))
    refine (HI.sum (range 40) fun k hk => (t k (Ma k (mem_range.1 hk)).2).mul (uc k)).cg (fun x => by simp only [R,if_neg ij,sum_mul,mul_assoc]) ?_
    --> ⊢ ∑ i_1 ∈ range 40, uc i_1 * ∑ σ ∈ GP, (M i_1 (σ i) (σ i) (σ j) (σ j) - if ↑(σ i) / 5 = ↑(σ j) / 5 then M i_1 (σ i) (σ j) (σ j) (σ i) else 0) = ∑ σ ∈ GP, e (σ i) (σ j)
    simp only [mul_sum]; rw [sum_comm]; refine sum_congr rfl fun σ _ => ?_
    --> σ : Pm;  x✝ : σ ∈ GP
    --> ⊢ ∑ x ∈ range 40, uc x * (M x (σ i) (σ i) (σ j) (σ j) - if ↑(σ i) / 5 = ↑(σ j) / 5 then M x (σ i) (σ j) (σ j) (σ i) else 0) = e (σ i) (σ j)
    simp only [e,if_neg (σ.injective.ne ij)]; /-> ⊢ … = EE g (↑(σ i) % 5) (↑(σ i) % 5) (↑(σ j) % 5) (↑(σ j) % 5) - if ↑(σ i) / 5 = ↑(σ j) / 5 then EE g (↑(σ i) % 5) (↑(σ j) % 5) (↑(σ j) % 5) (↑(σ i) % 5) else 0 -/ split_ifs <;> simp only [sub_zero,mul_sub,sum_sub_distrib,Me]
  have d := abs_le.1 hd
  --> d : -1e-3 ≤ h - hp n ∧ h - hp n ≤ 1e-3
  have nr : NR (h,8-h)≤2+4/(hp n-0.001)+4/(7.999-hp n) := by
    rw [NR_eq (by linarith) (by linarith),add_sub_cancel]
    --> ⊢ 4 / h + 4 / (8 - h) + 16 / 8 ≤ 2 + 4 / (hp n - 1e-3) + 4 / (7.999 - hp n)
    have : 4/h≤4/(hp n-0.001) := div_le_div_of_nonneg_left (by norm_num) (by linarith) (by linarith)
    have : 4/(8-h)≤4/(7.999-hp n) := div_le_div_of_nonneg_left (by norm_num) (by linarith) (by linarith)
    linarith
  refine up1 _ E (ax h) (Slc c) (Slp _) N N0 K ((((HI.sum univ fun i _ => HI.sum univ fun j _ => T i j).mul (1/2)).sub (HI.sum univ fun i _ => V i)).add (N.mul (2+4/(hp n-0.001)+4/(7.999-hp n)))) (fun x => ?_) ?_
  --> x : Cf
  --> ⊢ WS (h, 8 - h) (x - fun x => ax h) * Sl (orb g) x ^ 2 ≤ 1 / 2 * ∑ i, ∑ i_1, R x i i_1 * Sl (orb g) x ^ 2 - ∑ i, W (x i) * Sl (orb g) x ^ 2 + (2 + 4 / (hp n - 1e-3) + 4 / (7.999 - hp n)) * Sl (orb g) x ^ 2
  · simp only [←sum_mul,WS,Pi.sub_apply,sub_sub_sub_cancel_right,sum_sub_distrib]
    --> ⊢ (∑ x_1, ∑ x_2 < x_1, sf (x x_1 - x x_2) - ∑ x_1, VN (h, 8 - h) (x x_1 - ax h) + NR (h, 8 - h)) * Sl (orb g) x ^ 2 ≤ 1 / 2 * ((∑ i, ∑ i_1, R x i i_1) * Sl (orb g) x ^ 2) - (∑ i, W (x i)) * Sl (orb g) x ^ 2 + …
    rw [tri (fun i j => sf (x i-x j)) fun i j => by simp only [sf,norm_sub_rev]]
    --> ⊢ ((∑ i, ∑ j, if i = j then 0 else sf (x i - x j)) / 2 - ∑ x_1, VN (h, 8 - h) (x x_1 - ax h) + NR (h, 8 - h)) * Sl (orb g) x ^ 2 ≤ …
    have a : (∑ i,∑ j,if i=j then 0 else sf (x i-x j))≤∑ i,∑ j,R x i j := sum_le_sum fun i _ => sum_le_sum fun j _ => by
      --> i : Fin 9;  x✝¹ : i ∈ univ;  j : Fin 9;  x✝ : j ∈ univ
      --> ⊢ (if i = j then 0 else sf (x i - x j)) ≤ R x i j
      simp only [R,ga_s _ (x i) (x j)]; split_ifs; /-> h✝ : i = j  ⊢ 0 ≤ 0 -/ exacts [le_rfl,major F _ _]
    have b := sum_le_sum (s:=univ) fun i _ => Wl (x i)
    --> b : ∑ i, W (x i) ≤ ∑ i, VN (h, 8 - h) (x i - ax h)
    linear_combination Sl (orb g) x^2*(a/2+b+nr)
  --> ⊢ 0.5001 * ∑ i, ∑ σ ∈ GP, bl (C (σ i)) (C (σ i)) (TT g) + (1 / 2 * ∑ i, ∑ i_1, ∑ σ ∈ GP, e (σ i) (σ i_1) - ∑ i, ∑ σ ∈ GP, bl (C (σ i)) (C (σ i)) (VV n) + (2 + 4 / (hp n - 1e-3) + 4 / (7.999 - hp n)) * ↑(#GP)) < E * ↑(#GP)
  · have s (f : Fin 9 → ℝ) : ∑ i,∑ σ∈GP,f (σ i)=GP.card*∑ i,f i := by rw [sum_comm]; /-> ⊢ ∑ y ∈ GP, ∑ x, f (y x) = ↑(#GP) * ∑ i, f i -/ simp only [Equiv.sum_comp,sum_const,nsmul_eq_mul]
    have t : ∑ i,∑ j,∑ σ∈GP,e (σ i) (σ j)=GP.card*∑ i,∑ j,e i j := by
      rw [←s]; refine sum_congr rfl fun i _ => ?_; rw [sum_comm]; /-> i : Fin 9;  x✝ : i ∈ univ  ⊢ ∑ y ∈ GP, ∑ x, e (y i) (y x) = ∑ σ ∈ GP, ∑ j, e (σ i) j -/ exact sum_congr rfl fun σ _ => Equiv.sum_comp σ _
    have u : ∑ i,∑ j,e i j=E2 g := by simp only [E2,e,sum_range,Fin.val_inj,dite_eq_ite]
    rw [t,u,s fun a => bl (C a) (C a) (TT g),s fun a => bl (C a) (C a) (VV n)]
    --> ⊢ 0.5001 * (↑(#GP) * ∑ i, bl (C i) (C i) (TT g)) + (1 / 2 * (↑(#GP) * E2 g) - ↑(#GP) * ∑ i, bl (C i) (C i) (VV n) + …) < E * ↑(#GP)
    have : EU n=0.5001*∑ a,bl (C a) (C a) (TT g)-∑ a,bl (C a) (C a) (VV n)+E2 g/2+(2+4/(hp n-0.001)+4/(7.999-hp n)) := by simp only [EU,sum_range (n:=9),bl,C,g]
    rw [this] at hE; /-> hE : 0.5001 * ∑ a, bl (C a) (C a) (TT g) - ∑ a, bl (C a) (C a) (VV n) + E2 g / 2 + (2 + 4 / (hp n - 1e-3) + 4 / (7.999 - hp n)) < E -/ linarith [mul_lt_mul_of_pos_right hE N0]
lemma upall (F : Facts) {E} (H : ∀ n<1501,EU n<E) (h : ℝ) (a : 2.5≤ h) (b : h≤5.5) : Up (h,8-h) E := by
  have p : 0≤(h-2.5)*500+0.5 := by linarith
  have n := (Nat.floor_lt p (n:=1501)).2 (by push_cast; /-> ⊢ (h - 2.5) * 500 + 0.5 < 1501 -/ linarith)
  --> n : ⌊(h - 2.5) * 500 + 0.5⌋₊ < 1501
  refine upper F _ n h E a b ?_ (H _ n)
  --> ⊢ |h - hp ⌊(h - 2.5) * 500 + 0.5⌋₊| ≤ 1e-3
  rw [hp,abs_le]; /-> ⊢ -1e-3 ≤ h - (2.5 + ↑⌊(h - 2.5) * 500 + 0.5⌋₊ / 500) ∧ h - (2.5 + ↑⌊(h - 2.5) * 500 + 0.5⌋₊ / 500) ≤ 1e-3 -/ constructor <;> linarith [Nat.floor_le p,Nat.lt_floor_add_one ((h-2.5)*500+0.5)]
end

noncomputable section
open MeasureTheory Real Finset Numerics Filter Topology Function
structure PF (α : Type) [TopologicalSpace α] where
  I : (α → ℝ) → ℝ
  add : ∀ {f g},Continuous f → Continuous g → I (fun x => f x+g x)=I f+I g
  mul : ∀ c f,I (fun x => c*f x)=c*I f
  S : Set α
  pos : ∀ f,(∀ x∈S,0≤ f x) → 0≤I f
section
variable {α : Type} [TopologicalSpace α] {L : PF α} {f g : α → ℝ} {a b : ℝ}
structure HJ (L : PF α) (f : α → ℝ) (a : ℝ) : Prop where
  c : Continuous f
  e : L.I f=a
def PF.M (L : PF α) := L.I fun _ => 1
lemma PF.h (L : PF α) (f : α → ℝ) (c : Continuous f := by fun_prop) : HJ L f (L.I f) := ⟨c,rfl⟩
lemma PF.k (L : PF α) (c : ℝ) : HJ L (fun _ => c) (c*L.M) := ⟨continuous_const,by simpa [PF.M] using L.mul c fun _ => 1⟩
lemma HJ.add (h : HJ L f a) (k : HJ L g b) : HJ L (fun x => f x+g x) (a+b) := ⟨h.c.add k.c,by rw [L.add h.c k.c,h.e,k.e]⟩
lemma HJ.mul (h : HJ L f a) (c : ℝ) : HJ L (fun x => c*f x) (c*a) := ⟨continuous_const.mul h.c,by rw [L.mul,h.e]⟩
lemma HJ.le (h : HJ L f a) (k : HJ L g b) (l : ∀ x∈L.S,f x≤ g x) : a≤ b := by
  have := (L.pos _ fun x hx => by linarith [l x hx]).trans_eq (k.add (h.mul (-1))).e
  --> this : 0 ≤ b + -1 * a
  linarith
lemma HJ.eq (h : HJ L f a) (l : ∀ x,g x=f x) (e : a=b) : L.I g=b := by rw [funext l,h.e,e]
lemma HJ.sum (s : Finset ℕ) {f : ℕ → α → ℝ} {a : ℕ → ℝ} (h : ∀ i,HJ L (f i) (a i)) : HJ L (fun x => ∑ i∈s,f i x) (∑ i∈s,a i) := by
  induction s using Finset.induction with
  --> ⊢ HJ L (fun x => ∑ i ∈ ∅, f i x) (∑ i ∈ ∅, a i)
  | empty => simpa using L.k 0
  --> i : ℕ;  n : i ∉ s;  ih : HJ L (fun x => ∑ i ∈ s, f i x) (∑ i ∈ s, a i)
  --> ⊢ HJ L (fun x => ∑ i ∈ insert i s, f i x) (∑ i ∈ insert i s, a i)
  | insert i s n ih => simpa only [sum_insert n] using (h i).add ih
lemma PF.ex (L : PF α) (h : Continuous f) (c) : L.I (fun x => (f x-c)^2)=L.I (fun x => f x^2)-2*c*L.I f+c^2*L.M :=
  (((L.h fun x => f x^2).add ((L.h f).mul (-2*c))).add (L.k (c^2))).eq (fun x => by ring) (by ring)
lemma PF.var (L : PF α) (p : 0<L.M) (h : Continuous f) (c) : L.I (fun x => (f x-c)^2)=L.I (fun x => (f x-L.I f/L.M)^2)+L.M*(L.I f/L.M-c)^2 := by
  simp only [L.ex h]; field_simp; /-> ⊢ L.M * ((L.I fun x => f x ^ 2) - 2 * c * L.I f + c ^ 2 * L.M) = (L.I fun x => f x ^ 2) * L.M - 2 * L.I f ^ 2 + L.I f ^ 2 + (L.I f - c * L.M) ^ 2 -/ ring
lemma PF.v2 (L : PF α) (p : 0<L.M) (h : Continuous f) (k : Continuous g) (s) : L.I (fun x => (f x-L.I g/L.M)^2)≤L.I (fun x => (f x-s)^2)+L.I fun x => (f x-g x)^2 := by
  have a := L.var p (f:=fun x => f x-g x) (by fun_prop) 0
  --> a : (L.I fun x => (f x - g x - 0) ^ 2) = (L.I fun x => (f x - g x - (L.I fun x => f x - g x) / L.M) ^ 2) + L.M * ((L.I fun x => f x - g x) / L.M - 0) ^ 2
  have e : L.I (fun x => f x-g x)=L.I f-L.I g := ((L.h f).add ((L.h g).mul (-1))).eq (fun x => by ring) (by ring)
  simp only [sub_zero,e,sub_div] at a
  --> a : (L.I fun x => (f x - g x) ^ 2) = (L.I fun x => (f x - g x - (L.I f / L.M - L.I g / L.M)) ^ 2) + L.M * (L.I f / L.M - L.I g / L.M) ^ 2
  linarith [L.var p h s,L.var p h (L.I g/L.M),L.pos _ fun x _ => sq_nonneg (f x-g x-(L.I f/L.M-L.I g/L.M)),mul_nonneg p.le (sq_nonneg (L.I f/L.M-s))]
end
def iv (e : ℕ) (a b : ℝ) : PF ℝ where
  I f := ∫ x in Set.Icc a b,|x|^e*f x
  add h k := by simp only [mul_add]; /-> ⊢ ∫ (x : ℝ) in Set.Icc a b, |x| ^ e * f✝ x + |x| ^ e * g✝ x = (∫ (x : ℝ) in Set.Icc a b, |x| ^ e * f✝ x) + ∫ (x : ℝ) in Set.Icc a b, |x| ^ e * g✝ x -/ apply integral_add <;> exact Continuous.integrableOn_Icc (by fun_prop)
  mul c f := by simp only [←integral_const_mul,mul_left_comm]
  S := Set.Icc a b
  pos f h := setIntegral_nonneg measurableSet_Icc fun x k => mul_nonneg (by positivity) (h x k)
def IV (e a b) (f : ℝ → ℝ) := (iv e a b).I f
lemma ivc {α : Type} [MetricSpace α] [LocallyCompactSpace α] (e a b) (f : α → ℝ → ℝ) (h : Continuous fun p : α×ℝ => f p.1 p.2 := by fun_prop) : Continuous fun y => (iv e a b).I (f y) :=
  continuous_parametric_integral_of_continuous (f:=fun y x => |x|^e*f y x) (Continuous.mul (by fun_prop) h) isCompact_Icc
lemma ivs (e a b e' c d) (f : ℝ → ℝ → ℝ) (h : Continuous fun p : ℝ×ℝ => f p.1 p.2 := by fun_prop) : (iv e a b).I (fun x => (iv e' c d).I (f x))=(iv e' c d).I fun y => (iv e a b).I (f · y) := by
  simp only [iv,←integral_const_mul]; rw [integral_integral_swap]
  --> ⊢ ∫ (y : ℝ) in Set.Icc c d, ∫ (x : ℝ) in Set.Icc a b, |x| ^ e * (|y| ^ e' * f x y) = ∫ (x : ℝ) in Set.Icc c d, ∫ (a : ℝ) in Set.Icc a b, |x| ^ e' * (|a| ^ e * f a x)
  · simp only [mul_left_comm]
  --> ⊢ Integrable (uncurry fun x a => |x| ^ e * (|a| ^ e' * f x a)) ((volume.restrict (Set.Icc a b)).prod (volume.restrict (Set.Icc c d)))
  · rw [Measure.prod_restrict]; /-> ⊢ Integrable … ((volume.prod volume).restrict (Set.Icc a b ×ˢ Set.Icc c d)) -/ exact (Continuous.mul (by fun_prop) (Continuous.mul (by fun_prop) h)).continuousOn.integrableOn_compact (isCompact_Icc.prod isCompact_Icc)
def Ok (e : ℕ) (a b : ℝ) := a< b ∧ (e=0 ∨ e=1 ∧ 0≤ a)
section
variable {e e' : ℕ} {a b c d : ℝ} {f f' : ℝ → ℝ}
lemma Ok.w (o : Ok e a b) {x} (h : a≤ x) : |x|^e=x^e := by
  obtain rfl|⟨_,k⟩ := o.2; simp; /-> left✝ : e = 1;  k : 0 ≤ a -/ rw [abs_of_nonneg (k.trans h)]
lemma Ok.I (o : Ok e a b) (f) : (iv e a b).I f=∫ x in a..b,x^e*f x := by
  rw [intervalIntegral.integral_of_le o.1.le,←integral_Icc_eq_integral_Ioc]
  --> ⊢ (iv e a b).I f = ∫ (t : ℝ) in Set.Icc a b, t ^ e * f t ∂volume
  exact setIntegral_congr_fun measurableSet_Icc fun x h => by simp only [o.w h.1]
lemma Ok.P (o : Ok e a b) (n) : HJ (iv e a b) (·^n) ((b^(e+n+1)-a^(e+n+1))/((e+n:ℕ)+1)) := ⟨by fun_prop,by simp only [o.I,←pow_add,integral_pow]⟩
lemma Ok.M (o : Ok e a b) : (iv e a b).M=(b^(e+1)-a^(e+1))/(e+1) := by simpa [PF.M] using (o.P 0).e
lemma Ok.p (o : Ok e a b) : 0<(iv e a b).M := by
  rw [o.M]; /-> ⊢ 0 < (b ^ (e + 1) - a ^ (e + 1)) / (↑e + 1) -/ obtain ⟨h,rfl|⟨rfl,k⟩⟩ := o <;> norm_num <;> nlinarith
structure Dv (f f' : ℝ → ℝ) : Prop where
  d : ∀ x,HasDerivAt f (f' x) x
  c' : Continuous f'
lemma Dv.co (h : Dv f f') : Continuous f := continuous_iff_continuousAt.2 fun x => (h.d x).continuousAt
lemma Ok.ftc (o : Ok e a b) {g v} (h : HJ (iv e a b) g v) (d : ∀ x∈Set.Icc a b,HasDerivAt f (f' x) x) (l : ∀ x∈Set.Ioo a b,f' x≤ x^e*g x) : f b-f a≤ v := by
  rw [←h.e,o.I]
  --> ⊢ f b - f a ≤ ∫ (x : ℝ) in a..b, x ^ e * g x
  exact intervalIntegral.sub_le_integral_of_hasDeriv_right_of_le o.1.le (fun x k => (d x k).continuousAt.continuousWithinAt) (fun x k => (d x ⟨k.1.le,k.2.le⟩).hasDerivWithinAt) ((continuous_pow e).mul h.c).integrableOn_Icc l
lemma Ok.poi (o : Ok e a b) (h : Dv f f') {k : ℝ} (p : 0< k) (l : k*(b-a)≤1.5) : k^2*(iv e a b).I (fun x => (f x-f b)^2)≤(iv e a b).I fun x => f' x^2 := by
  have c := h.co; have c' := h.c'
  --> c : Continuous f;  c' : Continuous f'
  have r x (m : x∈Set.Icc a b) : 0≤ k*(x-a) ∧ k*(x-a)<π/2 := by constructor <;> nlinarith [m.1,m.2,pi_gt_three]
  have t x (m : x∈Set.Icc a b) : HasDerivAt (fun x => tan (k*(x-a))) (k*(1+tan (k*(x-a))^2)) x := by
    have n := (cos_pos_of_mem_Ioo ⟨by linarith [(r x m).1,pi_pos],(r x m).2⟩).ne'
    --> n : cos (k * (x - a)) ≠ 0
    have u := ((hasDerivAt_tan n).comp x (((hasDerivAt_id' x).sub_const a).const_mul k))
    --> u : HasDerivAt (tan ∘ fun y => k * (y - a)) (1 / cos (k * (x - a)) ^ 2 * (k * 1)) x
    exact u.congr_deriv (by rw [←inv_one_add_tan_sq n]; /-> ⊢ 1 / (1 + tan (k * (x - a)) ^ 2)⁻¹ * (k * 1) = k * (1 + tan (k * (x - a)) ^ 2) -/ simp [mul_comm])
  have := o.ftc (((iv e a b).h fun x => f' x^2).add (((iv e a b).h fun x => (f x-f b)^2).mul (-k^2))) (fun x m => (((hasDerivAt_pow e x).fun_mul (t x m)).fun_mul (((h.d x).sub_const (f b)).fun_pow 2)).const_mul (-k)) fun x m => by
    --> x : ℝ;  m : x ∈ Set.Ioo a b
    --> ⊢ -k * ((↑e * x ^ (e - 1) * tan (k * (x - a)) + x ^ e * (k * (1 + tan (k * (x - a)) ^ 2))) * (f x - f b) ^ 2 + x ^ e * tan (k * (x - a)) * (↑2 * (f x - f b) ^ (2 - 1) * f' x)) ≤ x ^ e * (f' x ^ 2 + -k ^ 2 * (f x - f b) ^ 2)
    have r := r x ⟨m.1.le,m.2.le⟩
    --> r : 0 ≤ k * (x - a) ∧ k * (x - a) < π / 2
    have q := tan_nonneg_of_nonneg_of_le_pi_div_two r.1 r.2.le
    --> q : 0 ≤ tan (k * (x - a))
    generalize tan (k*(x-a))=T at *
    --> T : ℝ;  q : 0 ≤ T
    --> ⊢ -k * ((↑e * x ^ (e - 1) * T + x ^ e * (k * (1 + T ^ 2))) * (f x - f b) ^ 2 + x ^ e * T * (↑2 * (f x - f b) ^ (2 - 1) * f' x)) ≤ …
    have w : 0≤ x^e := o.w m.1.le ▸ by positivity
    have w' : 0≤ e*x^(e-1) := by obtain rfl|⟨rfl,_⟩ := o.2 <;> simp
    norm_num
    --> ⊢ -(k * (… + x ^ e * T * (2 * (f x - f b) * f' x))) ≤ x ^ e * (f' x ^ 2 + -(k ^ 2 * (f x - f b) ^ 2))
    linarith [mul_nonneg w (sq_nonneg (f' x+k*T*(f x-f b))),mul_nonneg (mul_nonneg w' (mul_nonneg p.le q)) (sq_nonneg (f x-f b))]
  --> this : -k * (b ^ e * tan (k * (b - a)) * (f b - f b) ^ 2) - -k * (a ^ e * tan (k * (a - a)) * (f a - f b) ^ 2) ≤ ((iv e a b).I fun x => f' x ^ 2) + -k ^ 2 * (iv e a b).I fun x => (f x - f b) ^ 2
  simp at this; /-> this : (k ^ 2 * (iv e a b).I fun x => (f x - f b) ^ 2) ≤ (iv e a b).I fun x => f' x ^ 2 -/ linarith
def Fl (e a b) (s t c : ℝ) := ∀ f f',Dv f f' → 2*t*f b+(-2*s)*f a+(-2*(t-s)/(iv e a b).M)*(iv e a b).I f+ -c≤(iv e a b).I fun x => f' x^2
lemma Ok.fl (o : Ok e a b) (s t c) {R R' : ℝ → ℝ} (d : ∀ x∈Set.Icc a b,HasDerivAt R (R' x) x) (E : R b-R a=c)
    (l : ∀ x∈Set.Ioo a b,x^e*R' x=s^2+(t^2-s^2)*((x^(e+1)-a^(e+1))/(e+1)/(iv e a b).M)) : Fl e a b s t c := fun f f' h => by
  --> ⊢ 2 * t * f b + -2 * s * f a + -2 * (t - s) / (iv e a b).M * (iv e a b).I f + -c ≤ (iv e a b).I fun x => f' x ^ 2
  have c := h.co; have c' := h.c'; have p := o.p
  --> E : R b - R a = c✝;  c : Continuous f;  c' : Continuous f';  p : 0 < (iv e a b).M
  --> ⊢ … + -c✝ ≤ (iv e a b).I fun x => f' x ^ 2
  let u (x : ℝ) := (x^(e+1)-a^(e+1))/(e+1)/(iv e a b).M
  have U x : HasDerivAt u (x^e/(iv e a b).M) x := ((((hasDerivAt_pow (e+1) x).sub_const _).div_const _).div_const _).congr_deriv (by simp; /-> x : ℝ  ⊢ (↑e + 1) * x ^ e / (↑e + 1) / (iv e a b).M = x ^ e / (iv e a b).M -/ field_simp)
  have := o.ftc (((iv e a b).h fun x => f' x^2).add (((iv e a b).h f).mul (2*(t-s)/(iv e a b).M))) (fun x m => (((((U x).const_mul (t-s)).const_add s).fun_mul (h.d x)).const_mul 2).fun_sub (d x m)) fun x m => by
    --> x : ℝ;  m : x ∈ Set.Ioo a b
    --> ⊢ 2 * ((t - s) * (x ^ e / (iv e a b).M) * f x + (s + (t - s) * u x) * f' x) - R' x ≤ x ^ e * (f' x ^ 2 + 2 * (t - s) / (iv e a b).M * f x)
    have l : _=s^2+(t^2-s^2)*u x := l x m
    --> l : x ^ e * R' x = s ^ 2 + (t ^ 2 - s ^ 2) * u x
    have w : 0< x^e ∧ 0≤ u x ∧ u x≤1 := by
      simp only [u]; rw [le_div_iff₀ p,div_le_one p,o.M]
      --> ⊢ 0 < x ^ e ∧ 0 * ((b ^ (e + 1) - a ^ (e + 1)) / (↑e + 1)) ≤ (x ^ (e + 1) - a ^ (e + 1)) / (↑e + 1) ∧ (x ^ (e + 1) - a ^ (e + 1)) / (↑e + 1) ≤ (b ^ (e + 1) - a ^ (e + 1)) / (↑e + 1)
      obtain ⟨_,_⟩ := m
      --> left✝ : a < x;  right✝ : x < b
      obtain rfl|⟨rfl,_⟩ := o.2 <;> refine ⟨?_,?_,?_⟩ <;> norm_num <;> nlinarith
    apply le_of_mul_le_mul_left _ w.1
    --> ⊢ x ^ e * (… - R' x) ≤ x ^ e * (x ^ e * …)
    linear_combination -l+sq_nonneg (x^e*f' x-(s+(t-s)*u x))+(t-s)^2*mul_nonneg w.2.1 (sub_nonneg.2 w.2.2)
  --> this : 2 * ((s + (t - s) * u b) * f b) - R b - (2 * ((s + (t - s) * u a) * f a) - R a) ≤ ((iv e a b).I fun x => f' x ^ 2) + 2 * (t - s) / (iv e a b).M * (iv e a b).I f
  rw [show u a=0 by simp [u],show u b=1 by simp only [u,←o.M,div_self p.ne']] at this
  --> this : 2 * ((s + (t - s) * 1) * f b) - R b - (2 * ((s + (t - s) * 0) * f a) - R a) ≤ …
  linear_combination this+E
lemma Ok.f0 (o : Ok 0 a b) (s t) : Fl 0 a b s t ((b-a)/2*s^2+(b-a)/2*t^2) := by
  have := sub_pos.2 o.1
  --> this : 0 < b - a
  refine o.fl s t _ (fun x _ => ((hasDerivAt_id' x).const_mul (s^2)).fun_add ((((hasDerivAt_id' x).sub_const a).fun_pow 2).const_mul ((t^2-s^2)/2/(b-a)))) (by field_simp; ring) fun x _ => ?_
  --> x : ℝ;  x✝ : x ∈ Set.Ioo a b
  --> ⊢ x ^ 0 * (s ^ 2 * 1 + (t ^ 2 - s ^ 2) / 2 / (b - a) * (↑2 * (x - a) ^ (2 - 1) * 1)) = s ^ 2 + (t ^ 2 - s ^ 2) * ((x ^ (0 + 1) - a ^ (0 + 1)) / (↑0 + 1) / (iv 0 a b).M)
  rw [o.M]; norm_num; /-> ⊢ (t ^ 2 - s ^ 2) / 2 / (b - a) * (2 * (x - a)) = (t ^ 2 - s ^ 2) * ((x - a) / (b - a)) -/ field_simp
lemma Ok.f1 (o : Ok 1 a b) (h : 0≤ a) (s t) (z : a=0 → s=0) : Fl 1 a b s t ((b^2*log (b/a)/(b^2-a^2)-0.5)*s^2+(0.5-a^2*log (b/a)/(b^2-a^2))*t^2) := by
  have : 0< b^2-a^2 := by nlinarith [o.1]
  have b0 := h.trans_lt o.1
  --> b0 : 0 < b
  let A := (s^2*b^2-t^2*a^2)/(b^2-a^2)
  have d x (m : x∈Set.Icc a b) : HasDerivAt (fun x => A*log x) (A*x⁻¹) x := by
    obtain e|e := h.eq_or_lt
    --> e : 0 = a
    · simpa [A,←e,z e.symm] using hasDerivAt_const x (0:ℝ)
    --> e : 0 < a
    · exact (hasDerivAt_log (e.trans_le m.1).ne').const_mul A
  refine o.fl s t _ (fun x m => (d x m).fun_add ((hasDerivAt_pow 2 x).const_mul ((t^2-s^2)/2/(b^2-a^2)))) ?_ fun x m => ?_
  --> ⊢ A * log b + (t ^ 2 - s ^ 2) / 2 / (b ^ 2 - a ^ 2) * b ^ 2 - (A * log a + (t ^ 2 - s ^ 2) / 2 / (b ^ 2 - a ^ 2) * a ^ 2) = … + …
  · obtain e|e := h.eq_or_lt
    --> e : 0 = a
    · simp [A,←e,z e.symm]; field_simp; /-> ⊢ t ^ 2 = t ^ 2 * 2 * 0.5 -/ ring
    --> e : 0 < a
    · simp only [A,log_div b0.ne' e.ne']; field_simp; /-> ⊢ (s ^ 2 * b ^ 2 - t ^ 2 * a ^ 2) * log b * 2 + b ^ 2 * (t ^ 2 - s ^ 2) - ((s ^ 2 * b ^ 2 - t ^ 2 * a ^ 2) * 2 * log a + a ^ 2 * (t ^ 2 - s ^ 2)) = 2 * (s ^ 2 * (b ^ 2 * (log b - log a) - (b ^ 2 - a ^ 2) * 0.5) + t ^ 2 * ((b ^ 2 - a ^ 2) * 0.5 - a ^ 2 * (log b - log a))) -/ ring
  --> x : ℝ;  m : x ∈ Set.Ioo a b
  --> ⊢ x ^ 1 * (A * x⁻¹ + (t ^ 2 - s ^ 2) / 2 / (b ^ 2 - a ^ 2) * (↑2 * x ^ (2 - 1))) = s ^ 2 + (t ^ 2 - s ^ 2) * ((x ^ (1 + 1) - a ^ (1 + 1)) / (↑1 + 1) / (iv 1 a b).M)
  · have := h.trans_lt m.1
    --> this : 0 < x
    rw [o.M]; norm_num [A]; field_simp; /-> ⊢ s ^ 2 * b ^ 2 - t ^ 2 * a ^ 2 + x ^ 2 * (t ^ 2 - s ^ 2) = s ^ 2 * (b ^ 2 - a ^ 2) + (t ^ 2 - s ^ 2) * (x ^ 2 - a ^ 2) -/ ring
def rc (e : ℕ) (a b : ℝ) (e' : ℕ) (c d : ℝ) : PF (ℝ×ℝ) where
  I f := (iv e' c d).I fun y => (iv e a b).I fun x => f (x,y)
  add {f g} h k := (((iv e' c d).h _ (ivc e a b fun y x => f (x,y))).add ((iv e' c d).h _ (ivc e a b fun y x => g (x,y)))).eq (fun y => PF.add _ (by fun_prop) (by fun_prop)) rfl
  mul c f := by simp only [PF.mul]
  S := Set.Icc a b ×ˢ Set.Icc c d
  pos f h := PF.pos _ _ fun y k => PF.pos _ _ fun x l => h _ ⟨l,k⟩
lemma rcM : (rc e a b e' c d).M=(iv e a b).M*(iv e' c d).M := ((iv e' c d).k _).e
structure D2 (g p q : ℝ×ℝ → ℝ) : Prop where
  c : Continuous g
  cp : Continuous p
  cq : Continuous q
  dp : ∀ y x,HasDerivAt (fun x => g (x,y)) (p (x,y)) x
  dq : ∀ x y,HasDerivAt (fun y => g (x,y)) (q (x,y)) y
variable {g p q : ℝ×ℝ → ℝ}
lemma Fl.two {s t k} (h : Fl e a b s t k) (o : Ok e a b) (o' : Ok e' c d) (D : D2 g p q) :
    2*(t*((iv e' c d).I (fun y => g (b,y))/(iv e' c d).M)-s*((iv e' c d).I (fun y => g (a,y))/(iv e' c d).M)-(t-s)*((rc e a b e' c d).I g/(rc e a b e' c d).M))-k≤(rc e a b e' c d).I (fun x => p x^2)/(iv e' c d).M := by
  obtain ⟨_,_,_,dp,-⟩ := D
  --> c✝ : Continuous g;  cp✝ : Continuous p;  cq✝ : Continuous q
  --> dp : ∀ (y x : ℝ), HasDerivAt (fun x => g (x, y)) (p (x, y)) x
  let B := iv e' c d
  have := (((((B.h fun y => g (b,y)).mul _).add ((B.h fun y => g (a,y)).mul _)).add ((B.h _ (ivc e a b fun y x => g (x,y))).mul _)).add (B.k (-k))).le (B.h _ (ivc e a b fun y x => p (x,y)^2)) fun y _ => h _ _ ⟨dp y,by fun_prop⟩
  --> this : (((2 * t * B.I fun y => g (b, y)) + -2 * s * B.I fun y => g (a, y)) + -2 * (t - s) / (iv e a b).M * B.I fun y => (iv e a b).I fun x => g (x, y)) + -k * B.M ≤ B.I fun y => (iv e a b).I fun x => p (x, y) ^ 2
  refine le_trans (le_of_eq ?_) (div_le_div_of_nonneg_right this o'.p.le)
  --> ⊢ … = ((((2 * t * B.I fun y => g (b, y)) + -2 * s * B.I fun y => g (a, y)) + -2 * (t - s) / (iv e a b).M * B.I fun y => (iv e a b).I fun x => g (x, y)) + -k * B.M) / (iv e' c d).M
  have := o.p; have := o'.p
  --> this✝ : 0 < (iv e a b).M;  this : 0 < (iv e' c d).M
  rw [rcM]; simp only [rc,B]; field_simp; /-> ⊢ 2 * (((t * (iv e' c d).I fun y => g (b, y)) - s * (iv e' c d).I fun y => g (a, y)) * (iv e a b).M - (t - s) * (iv e' c d).I …) - (iv e' c d).M * (iv e a b).M * k = 2 * ((iv e a b).M * ((t * (iv e' c d).I fun y => g (b, y)) + -(s * (iv e' c d).I fun y => g (a, y))) + -((t - s) * (iv e' c d).I fun y => (iv e a b).I fun x => g (x, y))) + -((iv e' c d).M * (iv e a b).M * k) -/ ring
lemma rcs (g : ℝ×ℝ → ℝ) (h : Continuous g) : (rc e' c d e a b).I (fun x => g (x.2,x.1))=(rc e a b e' c d).I g := ivs _ _ _ _ _ _ fun x y => g (x,y)
lemma poi2 (o : Ok e a b) (o' : Ok e' c d) (D : D2 g p q) {k : ℝ} (k0 : 0< k) (l : k*(b-a)≤1.5) (l' : k*(d-c)≤1.5) (L) (hL : L=rc e a b e' c d) :
    k^2*L.I (fun x => (g x-L.I g/L.M)^2)≤L.I (fun x => p x^2)+L.I fun x => q x^2 := by
  obtain ⟨cg,_,_,dp,dq⟩ := D
  --> cg : Continuous g;  cp✝ : Continuous p;  cq✝ : Continuous q
  --> dp : ∀ (y x : ℝ), HasDerivAt (fun x => g (x, y)) (p (x, y)) x
  --> dq : ∀ (x y : ℝ), HasDerivAt (fun y => g (x, y)) (q (x, y)) y
  let A := iv e a b; let B := iv e' c d
  let m := A.I (fun x => g (x,d))/A.M
  have M : 0<L.M := by rw [hL,rcM]; /-> ⊢ 0 < (iv e a b).M * (iv e' c d).M -/ exact mul_pos o.p o'.p
  have h1 := ((B.h _ (ivc e a b fun y x => (g (x,y)-m)^2)).mul (k^2)).le ((B.h _ (ivc e a b fun y x => p (x,y)^2)).add ((B.h _ (ivc e a b fun y x => (g (x,y)-g (x,d))^2)).mul (k^2))) fun y _ => by
    --> y : ℝ;  x✝ : y ∈ B.S
    --> ⊢ (k ^ 2 * (iv e a b).I fun x => (g (x, y) - m) ^ 2) ≤ ((iv e a b).I fun x => p (x, y) ^ 2) + k ^ 2 * (iv e a b).I fun x => (g (x, y) - g (x, d)) ^ 2
    linear_combination k^2*A.v2 o.p (f:=fun x => g (x,y)) (g:=fun x => g (x,d)) (by fun_prop) (by fun_prop) (g (b,y))+o.poi ⟨dp y,by fun_prop⟩ k0 l
  --> h1 : (k ^ 2 * B.I fun y => (iv e a b).I fun x => (g (x, y) - m) ^ 2) ≤ (B.I fun y => (iv e a b).I fun x => p (x, y) ^ 2) + k ^ 2 * B.I fun y => (iv e a b).I fun x => (g (x, y) - g (x, d)) ^ 2
  have h2 := ((A.h _ (ivc e' c d fun x y => (g (x,y)-g (x,d))^2)).mul (k^2)).le (A.h _ (ivc e' c d fun x y => q (x,y)^2)) fun x _ => o'.poi ⟨dq x,by fun_prop⟩ k0 l'
  --> h2 : (k ^ 2 * A.I fun y => (iv e' c d).I fun y_1 => (g (y, y_1) - g (y, d)) ^ 2) ≤ A.I fun y => (iv e' c d).I fun y_1 => q (y, y_1) ^ 2
  rw [ivs e a b e' c d fun x y => (g (x,y)-g (x,d))^2,ivs e a b e' c d fun x y => q (x,y)^2] at h2
  --> h2 : (k ^ 2 * (iv e' c d).I fun y => (iv e a b).I fun x => (g (x, y) - g (x, d)) ^ 2) ≤ (iv e' c d).I fun y => (iv e a b).I fun x => q (x, y) ^ 2
  have h3 : L.I (fun x => (g x-L.I g/L.M)^2)≤L.I fun x => (g x-m)^2 := by rw [L.var M cg m]; /-> ⊢ (L.I fun x => (g x - L.I g / L.M) ^ 2) ≤ (L.I fun x => (g x - L.I g / L.M) ^ 2) + L.M * (L.I g / L.M - m) ^ 2 -/ exact le_add_of_nonneg_right (by positivity)
  refine (mul_le_mul_of_nonneg_left h3 (sq_nonneg k)).trans ?_
  --> ⊢ (k ^ 2 * L.I fun x => (g x - m) ^ 2) ≤ (L.I fun x => p x ^ 2) + L.I fun x => q x ^ 2
  subst hL; /-> M : 0 < (rc e a b e' c d).M;  h3 : ((rc e a b e' c d).I fun x => (g x - (rc e a b e' c d).I g / (rc e a b e' c d).M) ^ 2) ≤ (rc e a b e' c d).I fun x => (g x - m) ^ 2  ⊢ (k ^ 2 * (rc e a b e' c d).I fun x => (g x - m) ^ 2) ≤ ((rc e a b e' c d).I fun x => p x ^ 2) + (rc e a b e' c d).I fun x => q x ^ 2 -/ exact h1.trans (add_le_add le_rfl h2)
lemma cellp (L : PF (ℝ×ℝ)) (M : 0<L.M) {l W : ℝ×ℝ → ℝ} (hl : HJ L l 0) (cg : Continuous g) (cW : Continuous W) (t u o : ℝ) (p : 0< t+u-o) (h : ∀ x∈L.S,|l x|≤ o ∧ u+l x≤W x) :
    L.M*(u-o^2/(t+u-o))*(L.I g/L.M)^2≤L.I (fun x => W x*g x^2)+t*L.I fun x => (g x-L.I g/L.M)^2 := by
  have e := div_mul_cancel₀ (L.I g) M.ne'
  --> e : L.I g / L.M * L.M = L.I g
  generalize L.I g/L.M=m at *
  --> m : ℝ;  e : m * L.M = L.I g
  --> ⊢ L.M * (u - o ^ 2 / (t + u - o)) * m ^ 2 ≤ (L.I fun x => W x * g x ^ 2) + t * L.I fun x => (g x - m) ^ 2
  have := (((L.k ((-u-o^2/(t+u-o))*m^2)).add (hl.mul (m^2))).add ((L.h g).mul (2*u*m))).le ((L.h fun x => W x*g x^2).add ((L.h fun x => (g x-m)^2).mul t)) fun x hx => by
    --> x : ℝ × ℝ;  hx : x ∈ L.S
    --> ⊢ (-u - o ^ 2 / (t + u - o)) * m ^ 2 + m ^ 2 * l x + 2 * u * m * g x ≤ W x * g x ^ 2 + t * (g x - m) ^ 2
    obtain ⟨a,b⟩ := h x hx
    --> a : |l x| ≤ o;  b : u + l x ≤ W x
    have a := abs_le.1 a
    --> a : -o ≤ l x ∧ l x ≤ o
    have : 0≤ o^2/(t+u-o)*m^2+2*l x*m*(g x-m)+(t+u-o)*(g x-m)^2 := by
      apply le_of_mul_le_mul_left _ p
      --> ⊢ (t + u - o) * 0 ≤ (t + u - o) * (… + (t + u - o) * (g x - m) ^ 2)
      linear_combination sq_nonneg (l x*m+(t+u-o)*(g x-m))+m^2*sq_le_sq' a.1 a.2-m^2*div_mul_cancel₀ (o^2) p.ne'
    linear_combination this+g x^2*b+(g x-m)^2*a.1
  --> this : (-u - o ^ 2 / (t + u - o)) * m ^ 2 * L.M + m ^ 2 * 0 + 2 * u * m * L.I g ≤ (L.I fun x => W x * g x ^ 2) + t * L.I fun x => (g x - m) ^ 2
  linear_combination this+2*u*m*e
lemma ivd (e a b) {f f' : ℝ → ℝ → ℝ} (c : Continuous (uncurry f)) (c' : Continuous (uncurry f')) (d : ∀ y x,HasDerivAt (f · y) (f' x y) x) (x) : HasDerivAt (fun x => (iv e a b).I (f x)) ((iv e a b).I (f' x)) x := by
  obtain ⟨C,h⟩ := ((isCompact_closedBall x 1).prod (isCompact_Icc (a:=a) (b:=b))).exists_bound_of_continuousOn (f:=fun p => |p.2|^e*f' p.1 p.2) (Continuous.continuousOn (by fun_prop))
  --> C : ℝ;  h : ∀ x_1 ∈ Metric.closedBall x 1 ×ˢ Set.Icc a b, ‖|x_1.2| ^ e * f' x_1.1 x_1.2‖ ≤ C
  exact (hasDerivAt_integral_of_dominated_loc_of_deriv_le (μ:=volume.restrict (Set.Icc a b)) (F:=fun x y => |y|^e*f x y) (F':=fun x y => |y|^e*f' x y) (bound:=fun _ => C) (Metric.closedBall_mem_nhds x one_pos) (.of_forall fun _ => Continuous.aestronglyMeasurable (by fun_prop)) (Continuous.integrableOn_Icc (by fun_prop)) (Continuous.aestronglyMeasurable (by fun_prop)) (ae_restrict_of_forall_mem measurableSet_Icc fun y k z l => h (z,y) ⟨l,k⟩) (integrable_const _) (.of_forall fun y z _ => (d y z).const_mul _)).2
lemma okT : Ok 0 (-π) π := ⟨by linarith [pi_pos],.inl rfl⟩
abbrev Th := iv 0 (-π) π
lemma wirt (h : Dv f f') (p : f π=f (-π)) (z : Th.I f=0) : Th.I (fun x => f x^2)≤Th.I fun x => f' x^2 := by
  simp only [okT.I,pow_zero,one_mul] at z ⊢
  --> z : ∫ (x : ℝ) in -π..π, f x = 0  ⊢ ∫ (x : ℝ) in -π..π, f x ^ 2 ≤ ∫ (x : ℝ) in -π..π, f' x ^ 2
  have P {g : ℝ → ℝ} (c : Continuous g) := hasSum_sq_fourierCoeffOn (f:=fun x => (g x:ℂ)) okT.1 ((memLp_two_iff_integrable_sq_norm (Continuous.aestronglyMeasurable (by fun_prop))).2 (Continuous.integrableOn_Ioc (by fun_prop)))
  --> P : ∀ {g : ℝ → ℝ}, Continuous g → HasSum (fun i => ‖fourierCoeffOn ⋯ (fun x => ↑(g x)) i‖ ^ 2) ((π - -π)⁻¹ • ∫ (x : ℝ) in -π..π, ‖↑(g x)‖ ^ 2)
  simp only [Complex.norm_real,norm_eq_abs,sq_abs] at P
  --> P : ∀ {g : ℝ → ℝ}, Continuous g → HasSum … ((π - -π)⁻¹ • ∫ (x : ℝ) in -π..π, g x ^ 2)
  refine le_of_mul_le_mul_left (hasSum_le (fun n => ?_) (P h.co) (P h.c')) (inv_pos.2 (sub_pos.2 okT.1))
  --> n : ℤ  ⊢ ‖fourierCoeffOn ⋯ (fun x => ↑(f x)) n‖ ^ 2 ≤ ‖fourierCoeffOn ⋯ (fun x => ↑(f' x)) n‖ ^ 2
  by_cases e : n=0
  --> e : n = 0
  · rw [e,fourierCoeffOn_eq_integral]; /-> ⊢ ‖(1 / (π - -π)) • ∫ (x : ℝ) in -π..π, (fourier (-0)) ↑x • ↑(f x)‖ ^ 2 ≤ ‖fourierCoeffOn ⋯ (fun x => ↑(f' x)) 0‖ ^ 2 -/ simp [intervalIntegral.integral_ofReal,z]
  --> e : ¬n = 0
  · gcongr 1
    --> ⊢ ‖fourierCoeffOn ⋯ (fun x => ↑(f x)) n‖ ≤ ‖fourierCoeffOn ⋯ (fun x => ↑(f' x)) n‖
    rw [fourierCoeffOn_of_hasDerivAt okT.1 e (fun x _ => (h.d x).ofReal_comp) ((Complex.continuous_ofReal.comp h.c').intervalIntegrable _ _)]
    --> ⊢ ‖1 / (-2 * ↑π * Complex.I * ↑n) * ((fourier (-n)) ↑(-π) * (↑(f π) - ↑(f (-π))) - (↑π - ↑(-π)) * …)‖ ≤ ‖fourierCoeffOn ⋯ (fun x => ↑(f' x)) n‖
    have : (1:ℝ)≤|(n:ℝ)| := by exact_mod_cast Int.one_le_abs e
    generalize fourierCoeffOn okT.1 (fun x => (f' x:ℂ)) n=w
    --> w : ℂ
    --> ⊢ ‖1 / (-2 * ↑π * Complex.I * ↑n) * ((fourier (-n)) ↑(-π) * (↑(f π) - ↑(f (-π))) - (↑π - ↑(-π)) * w)‖ ≤ ‖w‖
    simp [p,←two_mul,abs_of_pos pi_pos]; field_simp; /-> ⊢ ‖w‖ ≤ |↑n| * ‖w‖ -/ nlinarith [norm_nonneg w]
end
lemma chain (N : ℕ) (F m l r E : ℕ → ℝ) (h : ∀ i<N,∀ s t,(i=0 → s=0) → 2*(t*F (i+1)-s*F i-(t-s)*m i)-(l i*s^2+r i*t^2)≤E i) :
    ∑ i∈range N,(if i+1<N then 1/(r i+l (i+1)) else 0)*(m (i+1)-m i)^2≤∑ i∈range N,E i := by
  have H n : n<N → ∀ t,∑ i∈range n,(if i+1<N then 1/(r i+l (i+1)) else 0)*(m (i+1)-m i)^2+2*t*(F (n+1)-m n)-r n*t^2≤∑ i∈range (n+1),E i := by
    induction n with
    --> ⊢ 0 < N → ∀ (t : ℝ), ∑ i ∈ range 0, … + 2 * t * (F (0 + 1) - m 0) - r 0 * t ^ 2 ≤ ∑ i ∈ range (0 + 1), E i
    | zero => intro a t; rw [sum_range_zero,sum_range_one]; /-> a : 0 < N;  t : ℝ  ⊢ 0 + 2 * t * (F (0 + 1) - m 0) - r 0 * t ^ 2 ≤ E 0 -/ linarith [h 0 a 0 t fun _ => rfl]
    | succ n ih =>
      --> ih : n < N → ∀ (t : ℝ), ∑ i ∈ range n, (if i + 1 < N then 1 / (r i + l (i + 1)) else 0) * (m (i + 1) - m i) ^ 2 + 2 * t * (F (n + 1) - m n) - r n * t ^ 2 ≤ ∑ i ∈ range (n + 1), E i
      --> ⊢ n + 1 < N → ∀ (t : ℝ), ∑ i ∈ range (n + 1), … + 2 * t * (F (n + 1 + 1) - m (n + 1)) - r (n + 1) * t ^ 2 ≤ ∑ i ∈ range (n + 1 + 1), E i
      intro a t; rw [sum_range_succ,sum_range_succ E,if_pos a]
      --> a : n + 1 < N;  t : ℝ
      --> ⊢ ∑ x ∈ range n, (if x + 1 < N then 1 / (r x + l (x + 1)) else 0) * (m (x + 1) - m x) ^ 2 + 1 / (r n + l (n + 1)) * (m (n + 1) - m n) ^ 2 + 2 * t * (F (n + 1 + 1) - m (n + 1)) - r (n + 1) * t ^ 2 ≤ ∑ x ∈ range (n + 1), E x + E (n + 1)
      have e (x : ℝ) : x*(1/x)^2=1/x := by by_cases h : x=0; simp [h]; /-> h : ¬x = 0 -/ field_simp
      linear_combination ih (by omega) (1/(r n+l (n+1))*(m (n+1)-m n))+h _ a (1/(r n+l (n+1))*(m (n+1)-m n)) t (by simp)+(m (n+1)-m n)^2*e (r n+l (n+1))
  cases N with
  --> h : ∀ i < 0, ∀ (s t : ℝ), (i = 0 → s = 0) → 2 * (t * F (i + 1) - s * F i - (t - s) * m i) - (l i * s ^ 2 + r i * t ^ 2) ≤ E i
  --> H : ∀ n < 0, ∀ (t : ℝ), ∑ i ∈ range n, (if i + 1 < 0 then 1 / (r i + l (i + 1)) else 0) * (m (i + 1) - m i) ^ 2 + 2 * t * (F (n + 1) - m n) - r n * t ^ 2 ≤ ∑ i ∈ range (n + 1), E i
  --> ⊢ ∑ i ∈ range 0, (if i + 1 < 0 then 1 / (r i + l (i + 1)) else 0) * (m (i + 1) - m i) ^ 2 ≤ ∑ i ∈ range 0, E i
  | zero => simp
  --> n : ℕ;  h : ∀ i < n + 1, …
  --> H : ∀ n_1 < n + 1, ∀ (t : ℝ), ∑ i ∈ range n_1, (if i + 1 < n + 1 then 1 / (r i + l (i + 1)) else 0) * (m (i + 1) - m i) ^ 2 + 2 * t * (F (n_1 + 1) - m n_1) - r n_1 * t ^ 2 ≤ ∑ i ∈ range (n_1 + 1), E i
  --> ⊢ ∑ i ∈ range (n + 1), (if i + 1 < n + 1 then 1 / (r i + l (i + 1)) else 0) * (m (i + 1) - m i) ^ 2 ≤ ∑ i ∈ range (n + 1), E i
  | succ n => rw [sum_range_succ,if_neg (lt_irrefl _)]; /-> ⊢ ∑ x ∈ range n, (if x + 1 < n + 1 then 1 / (r x + l (x + 1)) else 0) * (m (x + 1) - m x) ^ 2 + 0 * (m (n + 1) - m n) ^ 2 ≤ ∑ i ∈ range (n + 1), E i -/ linarith [H n (by omega) 0]
end

noncomputable section
open MeasureTheory Real Finset Numerics Filter Topology Function
lemma LUi (m n) : LU m n (nx+1)=1/LU m n 0 := by
  conv_lhs => rw [LU]
  conv_rhs => rw [LU]
  simp
lemma LUe (m n k) (h : k< nx+1) : LU m n k=if n=0 then AA m n k else AA m n k-∑ d∈range (min n (nx-k)),LU m (n-1-d) (d+1)*LU m (n-1-d) (k+d+1)/LU m (n-1-d) 0 := by
  conv_lhs => rw [LU]
  simp [h.ne,LUi,div_eq_mul_inv]
lemma qge (i j e k n l) : qqg i j e k n l=gm i j e (qqc k n l) (qqa k n l) (qqu k n l) := by
  have a t : qqe i k n l t*qqf j k n l t=qqc k n l*Real.exp (-qqa k n l*(qqx i t+qqz j k n l t)) := by
    simp only [qqe,qqf,mul_add,Real.exp_add,mul_assoc]
  have b : qqx i 0+qqz j k n l 0=lo i j (qqu k n l) := by simp [qqx,qqz,qqX,qql,lo]
  have c : qqx i 1+qqz j k n l 1=hi i j (qqu k n l) := by simp [qqx,qqz,qqX,qqh,hi]
  have d : qqx i 2+qqz j k n l 2=(lo i j (qqu k n l)+hi i j (qqu k n l))/2 := by
    rw [←b,←c]; simp [qqx,qqz]; /-> ⊢ (qqX i + qqX (i + 1)) / 2 + (qql j k n l + qqh j k n l) / 2 = (qqX i + qql j k n l + (qqX (i + 1) + qqh j k n l)) / 2 -/ ring
  simp only [qqg,qqt,qqs,a,b,c,d,gm,tg,ch]
lemma qg6 (i j e k n) : qqg i j e k n 6=gm i j e (wc k n) (wa k n) (wu k n) := by simp [qge,qqc,qqa,qqu]
lemma qgs (i j e k n) : ∑ l∈range 6,qqg i j e k n l=∑ l∈range 6,gm i j e (vc k n l) (va k n l) (yu k n l) :=
  sum_congr rfl fun l h => by simp [qge,qqc,qqa,qqu,mem_range.1 h]
lemma shf (N s : ℕ) (h z : ℕ → ℝ) (z0 : ∀ n,N≤ n → z n=0) : ∑ n∈range N,(if s≤ n then h (n-s) else 0)*z n=∑ n∈range N,h n*z (n+s) := by
  rw [sum_subset (range_mono (Nat.le_add_left N s)) fun n _ a => by rw [z0 n (by simpa using a),mul_zero],sum_range_add,sum_eq_zero fun n a => by rw [if_neg (by simpa using a),zero_mul]]
  --> ⊢ 0 + ∑ x ∈ range N, (if s ≤ s + x then h (s + x - s) else 0) * z (s + x) = ∑ n ∈ range N, h n * z (n + s)
  simp [add_comm]
lemma rix (N b : ℕ) (h : ℕ → ℕ → ℝ) (A z : ℕ → ℝ) (z0 : ∀ n,N≤ n → z n=0) (e : ∀ n<N,h n 0=A n-∑ d∈range (min n b),h (n-1-d) (d+1)) : ∑ n∈range N,A n*z n=∑ n∈range N,∑ d∈range (b+1),h n d*z (n+d) := by
  rw [sum_comm,←sum_congr rfl fun d _ => shf N d (h · d) z z0,sum_comm]
  --> ⊢ ∑ n ∈ range N, A n * z n = ∑ y ∈ range N, ∑ x ∈ range (b + 1), (if x ≤ y then h (y - x) x else 0) * z y
  refine sum_congr rfl fun n a => ?_
  --> n : ℕ;  a : n ∈ range N  ⊢ A n * z n = ∑ x ∈ range (b + 1), (if x ≤ n then h (n - x) x else 0) * z n
  rw [←sum_mul,sum_range_succ',←sum_filter,show (range b).filter (fun d => d+1≤ n)=range (min n b) by ext; simp; /-> ⊢ a✝ < b ∧ a✝ < n ↔ a✝ < n ∧ a✝ < b -/ omega]
  --> ⊢ A n * z n = (∑ a ∈ range (min n b), h (n - (a + 1)) (a + 1) + if 0 ≤ n then h (n - 0) 0 else 0) * z n
  simp [e n (mem_range.1 a),Nat.sub_sub,add_comm 1]
lemma sqs (a : ℕ → ℝ) (b) : (∑ d∈range b,a d)^2=2*∑ k∈range b,∑ d∈range (b-k),a d*a (k+d)-∑ d∈range b,a d*a d := by
  rw [←sum_range_diag_flip b fun k d => a d*a (k+d)]
  --> ⊢ (∑ d ∈ range b, a d) ^ 2 = 2 * ∑ m ∈ range b, ∑ k ∈ range (m + 1), a (m - k) * a (k + (m - k)) - ∑ d ∈ range b, a d * a d
  induction b with
  --> ⊢ (∑ d ∈ range 0, a d) ^ 2 = 2 * ∑ m ∈ range 0, … - ∑ d ∈ range 0, a d * a d
  | zero => simp
  | succ b ih =>
    --> ih : (∑ d ∈ range b, a d) ^ 2 = 2 * ∑ m ∈ range b, ∑ k ∈ range (m + 1), a (m - k) * a (k + (m - k)) - ∑ d ∈ range b, a d * a d
    --> ⊢ (∑ d ∈ range (b + 1), a d) ^ 2 = 2 * ∑ m ∈ range (b + 1), … - ∑ d ∈ range (b + 1), a d * a d
    have : ∑ k∈range (b+1),a (b-k)*a (k+(b-k))=(∑ k∈range (b+1),a k)*a b := by
      rw [←sum_flip a,sum_mul]; /-> ⊢ ∑ k ∈ range (b + 1), a (b - k) * a (k + (b - k)) = ∑ i ∈ range (b + 1), a (b - i) * a b -/ exact sum_congr rfl fun k h => by have := mem_range.1 h; congr 2; /-> k : ℕ;  h : k ∈ range (b + 1);  this : k < b + 1  ⊢ k + (b - k) = b -/ omega
    rw [sum_range_succ (fun m => ∑ k∈range (m+1),_),this]; simp only [sum_range_succ _ b]; /-> ⊢ (∑ d ∈ range b, a d + a b) ^ 2 = 2 * (∑ x ∈ range b, ∑ k ∈ range (x + 1), a (x - k) * a (k + (x - k)) + (∑ d ∈ range b, a d + a b) * a b) - (∑ d ∈ range b, a d * a d + a b * a b) -/ linarith
lemma ggp (F : Facts) (m) (hm : m<2) (u : ℕ → ℝ) : 0≤∑ n∈range NN,LU m n 0*u n^2+∑ k∈range 4,(∑ n∈range NN,BB m n k*u n)^2 := by
  obtain ⟨-,-,-,-,-,-,A,-⟩ := F
  --> A : ∀ m < 2, ∀ n < NN, LU m n 0 ≠ 0 ∧ 0 < LU m n 0 + ∑ c ∈ range 4, (∑ d ∈ range 4, GG m n c d * BB m n d) * BB m n c
  let w n a := ∑ c∈range 4,GG m n a c*BB m n c
  let P n := LU m n 0+∑ c∈range 4,w n c*BB m n c
  have G0 a b : GG m 0 a b=if a=b then 1 else 0 := by rw [GG]; /-> ⊢ (if 0 = 0 then if a = b then 1 else 0 else GG m (0 - 1) a b - ((∑ c ∈ range 4, GG m (0 - 1) a c * BB m (0 - 1) c) * ∑ c ∈ range 4, GG m (0 - 1) b c * BB m (0 - 1) c) / (LU m (0 - 1) 0 + ∑ c ∈ range 4, (∑ d ∈ range 4, GG m (0 - 1) c d * BB m (0 - 1) d) * BB m (0 - 1) c)) = if a = b then 1 else 0 -/ simp
  have G n a b : GG m (n+1) a b=GG m n a b-w n a*w n b/P n := by rw [GG]; /-> ⊢ (if n + 1 = 0 then if a = b then 1 else 0 else GG m (n + 1 - 1) a b - ((∑ c ∈ range 4, GG m (n + 1 - 1) a c * BB m (n + 1 - 1) c) * ∑ c ∈ range 4, GG m (n + 1 - 1) b c * BB m (n + 1 - 1) c) / (LU m (n + 1 - 1) 0 + ∑ c ∈ range 4, (∑ d ∈ range 4, GG m (n + 1 - 1) c d * BB m (n + 1 - 1) d) * BB m (n + 1 - 1) c)) = GG m n a b - w n a * w n b / P n -/ simp [w,P]
  have S n a b : GG m n a b=GG m n b a := by
    induction n with
    --> ⊢ GG m 0 a b = GG m 0 b a
    | zero => simp only [G0,eq_comm]
    --> ih : GG m n a b = GG m n b a  ⊢ GG m (n + 1) a b = GG m (n + 1) b a
    | succ n ih => rw [G,G,ih,mul_comm]
  have H p (h : p≤NN) : 0≤∑ n∈Ico p NN,LU m n 0*u n^2+∑ a∈range 4,∑ b∈range 4,GG m p a b*(∑ n∈Ico p NN,BB m n a*u n)*∑ n∈Ico p NN,BB m n b*u n := by
    induction h using Nat.decreasingInduction with
    --> ⊢ 0 ≤ ∑ n ∈ Ico NN NN, LU m n 0 * u n ^ 2 + ∑ a ∈ range 4, ∑ b ∈ range 4, (GG m NN a b * ∑ n ∈ Ico NN NN, BB m n a * u n) * ∑ n ∈ Ico NN NN, BB m n b * u n
    | self => simp
    | of_succ p h ih =>
      --> h : p < NN
      --> ih : 0 ≤ ∑ n ∈ Ico (p + 1) NN, LU m n 0 * u n ^ 2 + ∑ a ∈ range 4, ∑ b ∈ range 4, (GG m (p + 1) a b * ∑ n ∈ Ico (p + 1) NN, BB m n a * u n) * ∑ n ∈ Ico (p + 1) NN, BB m n b * u n
      have q : 0<P p := (A m hm p h).2
      have k (t : ℝ) : 0≤P p*u p^2+2*u p*t+t^2/P p := (div_nonneg (sq_nonneg (P p*u p+t)) q.le).trans_eq (by field_simp; /-> t : ℝ  ⊢ (P p * u p + t) ^ 2 = P p * u p * (P p * u p + t * 2) + t ^ 2 -/ ring)
      have k := k (∑ a∈range 4,w p a*∑ n∈Ico (p+1) NN,BB m n a*u n)
      --> k : 0 ≤ P p * u p ^ 2 + 2 * u p * ∑ a ∈ range 4, w p a * ∑ n ∈ Ico (p + 1) NN, BB m n a * u n + (∑ a ∈ range 4, w p a * ∑ n ∈ Ico (p + 1) NN, BB m n a * u n) ^ 2 / P p
      simp only [sum_eq_sum_Ico_succ_bot h,G,div_eq_mul_inv] at ih k ⊢
      --> ih : 0 ≤ … + ∑ x ∈ range 4, ∑ x_1 ∈ range 4, ((GG m p x x_1 - w p x * w p x_1 * (P p)⁻¹) * ∑ n ∈ Ico (p + 1) NN, BB m n x * u n) * ∑ n ∈ Ico (p + 1) NN, BB m n x_1 * u n
      --> k : 0 ≤ … + … * (P p)⁻¹
      --> ⊢ 0 ≤ LU m p 0 * u p ^ 2 + ∑ n ∈ Ico (p + 1) NN, LU m n 0 * u n ^ 2 + ∑ x ∈ range 4, ∑ x_1 ∈ range 4, GG m p x x_1 * (BB m p x * u p + ∑ n ∈ Ico (p + 1) NN, BB m n x * u n) * (BB m p x_1 * u p + ∑ n ∈ Ico (p + 1) NN, BB m n x_1 * u n)
      generalize (P p)⁻¹=i at *
      --> i : ℝ;  ih : 0 ≤ … + ∑ x ∈ range 4, ∑ x_1 ∈ range 4, ((GG m p x x_1 - w p x * w p x_1 * i) * …) * …
      --> k : 0 ≤ P p * u p ^ 2 + 2 * u p * ∑ a ∈ range 4, w p a * ∑ n ∈ Ico (p + 1) NN, BB m n a * u n + (∑ a ∈ range 4, w p a * ∑ n ∈ Ico (p + 1) NN, BB m n a * u n) ^ 2 * i
      simp only [P,w,sum_range_succ,sum_range_zero,S p 1 0,S p 2 0,S p 3 0,S p 2 1,S p 3 1,S p 3 2] at ih k ⊢
      linear_combination ih+k
  have := H 0 (by omega)
  --> this : 0 ≤ ∑ n ∈ Ico 0 NN, LU m n 0 * u n ^ 2 + ∑ a ∈ range 4, ∑ b ∈ range 4, (GG m 0 a b * ∑ n ∈ Ico 0 NN, BB m n a * u n) * ∑ n ∈ Ico 0 NN, BB m n b * u n
  simpa [G0,sum_range_succ,sq] using this
lemma ldl (F : Facts) (m) (hm : m<2) (x : ℕ → ℝ) (z : ∀ n,NN≤ n → x n=0) : 0≤∑ n∈range NN,(dg m n*x n^2+ex n*(x (n+1)-x n)^2+ez n*(x (n+nx)-x n)^2)+∑ k∈range 4,(∑ n∈range NN,pm m n k*x n)^2 := by
  obtain ⟨-,⟨nx1,-⟩,-,-,-,-,A,-⟩ := id F
  --> nx1 : 1 < nx
  --> A : ∀ m < 2, ∀ n < NN, LU m n 0 ≠ 0 ∧ 0 < LU m n 0 + ∑ c ∈ range 4, (∑ d ∈ range 4, GG m n c d * BB m n d) * BB m n c
  have D n h := (A m hm n h).1
  --> D : ∀ n < NN, LU m n 0 ≠ 0
  let a n d := LU m n d*x (n+d)
  refine (ggp F m hm fun n => (∑ d∈range (nx+1),a n d)/LU m n 0).trans_eq (congrArg₂ _ ?_ (sum_congr rfl fun k _ => ?_))
  --> ⊢ ∑ n ∈ range NN, LU m n 0 * ((∑ d ∈ range (nx + 1), a n d) / LU m n 0) ^ 2 = …
  · have R k (h : k∈range (nx+1)) : ∑ n∈range NN,AA m n k*(x n*x (n+k))=∑ n∈range NN,(∑ d∈range (nx+1-k),a n d*a n (k+d))/LU m n 0 := by
      rw [rix NN (nx-k) (fun n d => LU m n d*LU m n (k+d)/LU m n 0) _ _ (fun n h => by simp [z n h]) fun n h => by
        --> n : ℕ;  h : n < NN
        --> ⊢ LU m n 0 * LU m n (k + 0) / LU m n 0 = AA m n k - ∑ d ∈ range (min n (nx - k)), LU m (n - 1 - d) (d + 1) * LU m (n - 1 - d) (k + (d + 1)) / LU m (n - 1 - d) 0
        rw [mul_div_cancel_left₀ _ (D n h),add_zero,LUe m n k (mem_range.1 ‹_›)]; /-> ⊢ (if n = 0 then AA m n k else AA m n k - ∑ d ∈ range (min n (nx - k)), LU m (n - 1 - d) (d + 1) * LU m (n - 1 - d) (k + d + 1) / LU m (n - 1 - d) 0) = … -/ split_ifs with e <;> simp [e,add_assoc]]
      --> ⊢ ∑ n ∈ range NN, ∑ d ∈ range (nx - k + 1), LU m n d * LU m n (k + d) / LU m n 0 * (x (n + d) * x (n + d + k)) = …
      simp only [sum_div]; refine sum_congr rfl fun n _ => sum_congr (by have := mem_range.1 h; congr 1; omega) fun d _ => ?_
      --> n : ℕ;  x✝¹ : n ∈ range NN;  d : ℕ;  x✝ : d ∈ range (nx + 1 - k)
      --> ⊢ LU m n d * LU m n (k + d) / LU m n 0 * (x (n + d) * x (n + d + k)) = a n d * a n (k + d) / LU m n 0
      simp only [a]; /-> ⊢ … = LU m n d * x (n + d) * (LU m n (k + d) * x (n + (k + d))) / LU m n 0 -/ ring_nf
    trans 2*∑ k∈range (nx+1),∑ n∈range NN,AA m n k*(x n*x (n+k))-∑ n∈range NN,AA m n 0*(x n*x (n+0))
    --> ⊢ … = 2 * ∑ k ∈ range (nx + 1), ∑ n ∈ range NN, AA m n k * (x n * x (n + k)) - ∑ n ∈ range NN, AA m n 0 * (x n * x (n + 0))
    · rw [sum_congr rfl R,R 0 (by simp),sum_comm,mul_sum,←sum_sub_distrib]
      --> ⊢ … = ∑ x ∈ range NN, (2 * ∑ x_1 ∈ range (nx + 1), (∑ d ∈ range (nx + 1 - x_1), a x d * a x (x_1 + d)) / LU m x 0 - (∑ d ∈ range (nx + 1 - 0), a x d * a x (0 + d)) / LU m x 0)
      refine sum_congr rfl fun n h => ?_
      --> n : ℕ;  h : n ∈ range NN
      --> ⊢ … = 2 * ∑ x ∈ range (nx + 1), (∑ d ∈ range (nx + 1 - x), a n d * a n (x + d)) / LU m n 0 - (∑ d ∈ range (nx + 1 - 0), a n d * a n (0 + d)) / LU m n 0
      have := D n (mem_range.1 h)
      --> this : LU m n 0 ≠ 0
      rw [div_pow,sqs,←sum_div]; simp only [zero_add,Nat.sub_zero]; /-> ⊢ LU m n 0 * ((2 * ∑ k ∈ range (nx + 1), ∑ d ∈ range (nx + 1 - k), a n d * a n (k + d) - ∑ d ∈ range (nx + 1), a n d * a n d) / LU m n 0 ^ 2) = 2 * ((∑ k ∈ range (nx + 1), ∑ d ∈ range (nx + 1 - k), a n d * a n (k + d)) / LU m n 0) - (∑ d ∈ range (nx + 1), a n d * a n d) / LU m n 0 -/ field_simp
    --> ⊢ 2 * ∑ k ∈ range (nx + 1), ∑ n ∈ range NN, AA m n k * (x n * x (n + k)) - ∑ n ∈ range NN, AA m n 0 * (x n * x (n + 0)) = …
    · have n0 : 0≠nx := by omega
      have n1 : 1< nx+1 := by omega
      have s1 := shf NN 1 ex (fun n => x n*x n) fun n h => by simp [z n h]
      --> s1 : ∑ n ∈ range NN, (if 1 ≤ n then ex (n - 1) else 0) * (x n * x n) = ∑ n ∈ range NN, ex n * (x (n + 1) * x (n + 1))
      have s2 := shf NN nx ez (fun n => x n*x n) fun n h => by simp [z n h]
      --> s2 : ∑ n ∈ range NN, (if nx ≤ n then ez (n - nx) else 0) * (x n * x n) = ∑ n ∈ range NN, ez n * (x (n + nx) * x (n + nx))
      have e n : ∑ k∈range (nx+1),AA m n k*(x n*x (n+k))=AA m n 0*(x n*x n)-ex n*(x n*x (n+1))-ez n*(x n*x (n+nx)) := by
        simp only [AA,dite_eq_ite,sub_mul,ite_mul,zero_mul,sum_sub_distrib,sum_ite_eq',mem_range,n1]; simp [n0]
      rw [sum_comm]; simp only [e]
      --> ⊢ 2 * ∑ x_1 ∈ range NN, (AA m x_1 0 * (x x_1 * x x_1) - ex x_1 * (x x_1 * x (x_1 + 1)) - ez x_1 * (x x_1 * x (x_1 + nx))) - … = …
      apply add_right_cancel (b:=∑ n∈range NN,ex n*(x (n+1)*x (n+1))+∑ n∈range NN,ez n*(x (n+nx)*x (n+nx)))
      --> ⊢ … + (∑ n ∈ range NN, ex n * (x (n + 1) * x (n + 1)) + ∑ n ∈ range NN, ez n * (x (n + nx) * x (n + nx))) = … + (∑ n ∈ range NN, ex n * (x (n + 1) * x (n + 1)) + ∑ n ∈ range NN, ez n * (x (n + nx) * x (n + nx)))
      conv_rhs => rw [←s1,←s2]
      --> ⊢ … = … + (∑ n ∈ range NN, (if 1 ≤ n then ex (n - 1) else 0) * (x n * x n) + ∑ n ∈ range NN, (if nx ≤ n then ez (n - nx) else 0) * (x n * x n))
      simp only [mul_sum,←sum_sub_distrib,←sum_add_distrib]; refine sum_congr rfl fun n _ => ?_
      --> n : ℕ;  x✝ : n ∈ range NN
      --> ⊢ 2 * (AA m n 0 * (x n * x n) - ex n * (x n * x (n + 1)) - ez n * (x n * x (n + nx))) - AA m n 0 * (x n * x (n + 0)) + (ex n * (x (n + 1) * x (n + 1)) + ez n * (x (n + nx) * x (n + nx))) = … + ez n * (x (n + nx) - x n) ^ 2 + (… + …)
      simp only [AA,dite_eq_ite,n0,zero_ne_one,if_true,if_false,add_zero]; /-> ⊢ 2 * ((((dg m n + ex n + ez n + if 1 ≤ n then ex (n - 1) else 0) + if nx ≤ n then ez (n - nx) else 0) - 0 - 0) * (x n * x n) - ex n * (x n * x (n + 1)) - ez n * (x n * x (n + nx))) - (((dg m n + ex n + ez n + if 1 ≤ n then ex (n - 1) else 0) + if nx ≤ n then ez (n - nx) else 0) - 0 - 0) * (x n * x n) + … = … -/ ring
  --> k : ℕ;  x✝ : k ∈ range 4
  --> ⊢ (∑ n ∈ range NN, BB m n k * ((∑ d ∈ range (nx + 1), a n d) / LU m n 0)) ^ 2 = …
  · rw [rix NN nx (fun n d => LU m n d*BB m n k/LU m n 0) (pm m · k) x z fun n h => by
      --> n : ℕ;  h : n < NN
      --> ⊢ LU m n 0 * BB m n k / LU m n 0 = pm m n k - ∑ d ∈ range (min n nx), LU m (n - 1 - d) (d + 1) * BB m (n - 1 - d) k / LU m (n - 1 - d) 0
      rw [mul_div_cancel_left₀ _ (D n h),BB]; /-> ⊢ (if n = 0 then pm m n k else …) = pm m n k - ∑ d ∈ range (min n nx), LU m (n - 1 - d) (d + 1) * BB m (n - 1 - d) k / LU m (n - 1 - d) 0 -/ split_ifs with e <;> simp [e]]
    --> ⊢ … = (∑ n ∈ range NN, ∑ d ∈ range (nx + 1), LU m n d * BB m n k / LU m n 0 * x (n + d)) ^ 2
    simp only [sum_div,mul_sum,a]; congr! 3; /-> a✝¹ : x✝¹ ∈ range NN;  a✝ : x✝ ∈ range (nx + 1)  ⊢ BB m x✝¹ k * (LU m x✝¹ x✝ * x (x✝¹ + x✝) / LU m x✝¹ 0) = LU m x✝¹ x✝ * BB m x✝¹ k / LU m x✝¹ 0 * x (x✝¹ + x✝) -/ ring
lemma chord {f : ℝ → ℝ} (c : ConvexOn ℝ (Set.Ici 0) f) {s t r} (p : 0≤ s) (a : s≤ r) (b : r≤ t) : f r≤ f s+(f t-f s)/(t-s)*(r-s) := by
  obtain rfl|l := a.eq_or_lt; /-> a : s ≤ s;  b : s ≤ t  ⊢ f s ≤ f s + (f t - f s) / (t - s) * (s - s) -/ · simp
  --> l : s < r
  have := c.secant_mono p (p.trans a) (p.trans (a.trans b)) l.ne' (l.trans_le b).ne' b
  --> this : (f r - f s) / (r - s) ≤ (f t - f s) / (t - s)
  rw [div_le_iff₀ (by linarith)] at this; /-> this : f r - f s ≤ (f t - f s) / (t - s) * (r - s) -/ linarith
lemma scv : ConvexOn ℝ (Set.Ici 0) sc := ⟨convex_Ici _,fun x (hx : 0≤ x) y (hy : 0≤ y) a b p q e => by
  --> ⊢ sc (a • x + b • y) ≤ a • sc x + b • sc y
  have X : 0<√(x+1e-12) := by positivity
  have Y : 0<√(y+1e-12) := by positivity
  have u := strictConcaveOn_sqrt.concaveOn.2 (sqrt_pos.1 X).le (sqrt_pos.1 Y).le p q e
  --> u : a • (fun x => √x) (x + 1e-12) + b • (fun x => √x) (y + 1e-12) ≤ (fun x => √x) (a • (x + 1e-12) + b • (y + 1e-12))
  have v := (convexOn_zpow (𝕜:=ℝ) (-1)).2 X Y p q e
  --> v : (fun x => x ^ (-1)) (a • √(x + 1e-12) + b • √(y + 1e-12)) ≤ a • (fun x => x ^ (-1)) √(x + 1e-12) + b • (fun x => x ^ (-1)) √(y + 1e-12)
  have w := convex_Ioi (𝕜:=ℝ) (0:ℝ) X Y p q e
  --> w : a • √(x + 1e-12) + b • √(y + 1e-12) ∈ Set.Ioi 0
  simp only [sc_eq,smul_eq_mul,zpow_neg_one,one_div] at *
  --> u : a * √(x + 1e-12) + b * √(y + 1e-12) ≤ √(a * (x + 1e-12) + b * (y + 1e-12))
  --> w : a * √(x + 1e-12) + b * √(y + 1e-12) ∈ Set.Ioi 0
  --> v : (a * √(x + 1e-12) + b * √(y + 1e-12))⁻¹ ≤ a * (√(x + 1e-12))⁻¹ + b * (√(y + 1e-12))⁻¹
  --> ⊢ (√(a * x + b * y + 1e-12))⁻¹ ≤ a * (√(x + 1e-12))⁻¹ + b * (√(y + 1e-12))⁻¹
  exact (inv_anti₀ w (u.trans_eq (by congr 1; linarith))).trans v⟩
def Vo (y : Space) := ∑ k∈range 12,vs k y-VN (2.5,5.5) y-mu
@[fun_prop] lemma Vo_c : Continuous Vo := by unfold Vo vs ga; /-> ⊢ Continuous fun y => ∑ k ∈ range 12, ∑ j ∈ range 15, (wc k j * rexp (-wa k j * ‖y - ax (wu k j)‖ ^ 2) + ∑ l ∈ range 6, vc k j l * rexp (-va k j l * ‖y - ax (yu k j l)‖ ^ 2)) - VN (2.5, 5.5) y - mu -/ fun_prop
lemma dax (y : Space) (u) : ‖y-ax u‖^2=y 0^2+y 1^2+(y 2-u)^2 := by simp [n3,ax]
def el (i j : ℕ) (c : ℕ → ℝ) (r z : ℝ) := c 1*(r^2-xm i+(z-zm j)^2-mz j^2/12)+c 2*(z-zm j)
lemma cellV (i j) (r z : ℝ) (y : Space) (e : y 0^2+y 1^2=r^2) (e' : y 2=z) (p : 0≤X i) (a : X i≤ r) (b : r≤X (i+1)) (c : Z j≤ z) (d : z≤Z (j+1)) : |el i j (cf i j) r z|≤ os i j ∧ cf i j 0+el i j (cf i j) r z≤Vo y+mu := by
  have a2 : X i^2≤ r^2 := by nlinarith
  have b2 : r^2≤X (i+1)^2 := by nlinarith
  constructor
  --> ⊢ |el i j (cf i j) r z| ≤ os i j
  · refine (abs_add_le _ _).trans ?_
    --> ⊢ |cf i j 1 * (r ^ 2 - xm i + (z - zm j) ^ 2 - mz j ^ 2 / 12)| + |cf i j 2 * (z - zm j)| ≤ os i j
    rw [os,abs_mul,abs_mul]; /-> ⊢ |cf i j 1| * |r ^ 2 - xm i + (z - zm j) ^ 2 - mz j ^ 2 / 12| + |cf i j 2| * |z - zm j| ≤ |cf i j 1| * (mx i + mz j ^ 2 / 6) + |cf i j 2| * (mz j / 2) -/ gcongr <;> simp only [abs_le,xm,zm,mz,mx] <;> constructor <;> linarith [sq_nonneg (Z (j+1)-Z j),sq_nonneg (z-(Z (j+1)+Z j)/2),mul_nonneg (sub_nonneg.2 c) (sub_nonneg.2 d)]
  --> ⊢ cf i j 0 + el i j (cf i j) r z ≤ Vo y + mu
  let L (c : ℕ → ℝ) := c 0+el i j c r z
  have La (f g : ℕ → ℝ) : L (fun e => f e+g e)=L f+L g := by simp only [L,el]; /-> ⊢ f 0 + g 0 + ((f 1 + g 1) * (r ^ 2 - xm i + (z - zm j) ^ 2 - mz j ^ 2 / 12) + (f 2 + g 2) * (z - zm j)) = f 0 + (f 1 * (r ^ 2 - xm i + (z - zm j) ^ 2 - mz j ^ 2 / 12) + f 2 * (z - zm j)) + (g 0 + (g 1 * (r ^ 2 - xm i + (z - zm j) ^ 2 - mz j ^ 2 / 12) + g 2 * (z - zm j))) -/ ring
  have Ls n (f : ℕ → ℕ → ℝ) : L (fun e => ∑ k∈range n,f k e)=∑ k∈range n,L (f k) := by simp only [L,el,sum_add_distrib,sum_mul]
  have Lf u s f b : L (fun e => af i j e u s f b)=f+b*(‖y-ax u‖^2-s) := by rw [dax,e,e']; simp [L,el,af]; /-> ⊢ f + b * (xm i + (zm j - u) ^ 2 + mz j ^ 2 / 12 - s) + (b * (r ^ 2 - xm i + (z - zm j) ^ 2 - mz j ^ 2 / 12) + 2 * b * (zm j - u) * (z - zm j)) = f + b * (r ^ 2 + (z - u) ^ 2 - s) -/ ring
  have l0 u : 0≤ lo i j u := by unfold lo; /-> ⊢ 0 ≤ X i ^ 2 + max 0 (max (Z j - u) (u - Z (j + 1))) ^ 2 -/ positivity
  have l1 u : lo i j u≤‖y-ax u‖^2 := by
    rw [dax,e,e',←sq_abs (z-u)]
    --> ⊢ lo i j u ≤ r ^ 2 + |z - u| ^ 2
    exact add_le_add a2 (pow_le_pow_left₀ (le_max_left _ _) (max_le (abs_nonneg _) (max_le (by linarith [le_abs_self (z-u)]) (by linarith [neg_abs_le (z-u)]))) 2)
  have l2 u : ‖y-ax u‖^2≤ hi i j u := by
    rw [dax,e,e']; /-> ⊢ r ^ 2 + (z - u) ^ 2 ≤ hi i j u -/ exact add_le_add b2 (sq_le_sq' (by linarith [le_max_left (u-Z j) (Z (j+1)-u)]) (le_max_of_le_right (by linarith)))
  have G c a u : L (fun e => gm i j e c a u)≤ c*ga a (ax u) y := by
    by_cases h : 0< c <;> simp only [gm,h,dite_eq_ite,if_true,if_false,tg,ch,Lf,ga]
    --> h : 0 < c
    --> ⊢ c * rexp (-a * ((lo i j u + hi i j u) / 2)) + -a * (c * rexp (-a * ((lo i j u + hi i j u) / 2))) * (‖y - ax u‖ ^ 2 - (lo i j u + hi i j u) / 2) ≤ c * rexp (-a * ‖y - ax u‖ ^ 2)
    · generalize (lo i j u+hi i j u)/2=s; generalize ‖y-ax u‖^2=t
      --> s t : ℝ  ⊢ c * rexp (-a * s) + -a * (c * rexp (-a * s)) * (t - s) ≤ c * rexp (-a * t)
      rw [show -a*t= -a*s+ -a*(t-s) by ring,exp_add]
      --> ⊢ c * rexp (-a * s) + -a * (c * rexp (-a * s)) * (t - s) ≤ c * (rexp (-a * s) * rexp (-a * (t - s)))
      linear_combination c*exp (-a*s)*add_one_le_exp (-a*(t-s))
    --> h : ¬0 < c
    --> ⊢ c * rexp (-a * lo i j u) + (c * rexp (-a * hi i j u) - c * rexp (-a * lo i j u)) / (hi i j u - lo i j u) * (‖y - ax u‖ ^ 2 - lo i j u) ≤ c * rexp (-a * ‖y - ax u‖ ^ 2)
    · have := chord (f:=fun x => exp (-a*x)) ((convexOn_exp.comp_linearMap (LinearMap.mulLeft ℝ (-a))).subset (fun _ _ => trivial) (convex_Ici _)) (l0 u) (l1 u) (l2 u)
      --> this : rexp (-a * ‖y - ax u‖ ^ 2) ≤ rexp (-a * lo i j u) + (rexp (-a * hi i j u) - rexp (-a * lo i j u)) / (hi i j u - lo i j u) * (‖y - ax u‖ ^ 2 - lo i j u)
      linear_combination mul_le_mul_of_nonpos_left this (not_lt.1 h)
  have C c (h : c≤0) u : L (fun e => cm i j e c u)≤ c*sf (y-ax u) := by
    simp only [cm,Lf,sf]; /-> ⊢ c * sc (lo i j u) + (c * sc (hi i j u) - c * sc (lo i j u)) / (hi i j u - lo i j u) * (‖y - ax u‖ ^ 2 - lo i j u) ≤ c * sc (‖y - ax u‖ ^ 2) -/ linear_combination mul_le_mul_of_nonpos_left (chord scv (l0 u) (l1 u) (l2 u)) h
  change L (fun e => cf i j e)≤_
  --> ⊢ (L fun e => cf i j e) ≤ Vo y + mu
  simp only [cf,qg6,qgs,La,Ls,Vo,VN,vs]
  have := sum_le_sum (s:=range 12) fun k _ => sum_le_sum (s:=range 15) fun n _ => add_le_add (G (wc k n) (wa k n) (wu k n)) (sum_le_sum (s:=range 6) fun l _ => G (vc k n l) (va k n l) (yu k n l))
  --> this : ∑ i_1 ∈ range 12, ∑ i_2 ∈ range 15, ((L fun e => gm i j e (wc i_1 i_2) (wa i_1 i_2) (wu i_1 i_2)) + ∑ i_3 ∈ range 6, L fun e => gm i j e (vc i_1 i_2 i_3) (va i_1 i_2 i_3) (yu i_1 i_2 i_3)) ≤ ∑ i ∈ range 12, ∑ i_1 ∈ range 15, (wc i i_1 * ga (wa i i_1) (ax (wu i i_1)) y + ∑ i_2 ∈ range 6, vc i i_1 i_2 * ga (va i i_1 i_2) (ax (yu i i_1 i_2)) y)
  --> ⊢ (long)
  linear_combination this+C (-4) (by norm_num) (-2.5)+C (-4) (by norm_num) 5.5+C (-1) (by norm_num) 0
lemma farV (F : Facts) (y : Space) (h : ∀ u,|u|≤900 → 4000000≤‖y-ax u‖^2) : 0≤Vo y := by
  obtain ⟨-,-,-,A,B,-⟩ := F
  --> A : ∀ k < 12, ∀ j < 15, |wu k j| ≤ 900 ∧ 0 ≤ wa k j ∧ ∀ l < 6, |yu k j l| ≤ 900 ∧ 0 ≤ va k j l
  --> B : mu + 9 * sc 4000000 ≤ ∑ k ∈ range 12, ∑ j ∈ range 15, (min (wc k j) 0 * rexp (-wa k j * 4000000) + ∑ l ∈ range 6, min (vc k j l) 0 * rexp (-va k j l * 4000000))
  have G c a u (p : |u|≤900) (q : 0≤ a) : min c 0*exp (-a*4000000)≤ c*ga a (ax u) y :=
    (mul_le_mul_of_nonpos_left (exp_le_exp.2 (by nlinarith [h u p])) (min_le_right c 0)).trans (mul_le_mul_of_nonneg_right (min_le_left c 0) (ga_p a (ax u) y).le)
  have C u p : sf (y-ax u)≤ sc 4000000 := sc_anti (by norm_num) (h u p)
  simp only [←mem_range] at A
  --> A : ∀ k ∈ range 12, ∀ j ∈ range 15, |wu k j| ≤ 900 ∧ 0 ≤ wa k j ∧ ∀ l ∈ range 6, |yu k j l| ≤ 900 ∧ 0 ≤ va k j l
  have : _≤∑ k∈range 12,vs k y := B.trans (sum_le_sum fun k a => sum_le_sum fun j b => by
    --> k : ℕ;  a : k ∈ range 12;  j : ℕ;  b : j ∈ range 15
    --> ⊢ min (wc k j) 0 * rexp (-wa k j * 4000000) + ∑ l ∈ range 6, min (vc k j l) 0 * rexp (-va k j l * 4000000) ≤ wc k j * ga (wa k j) (ax (wu k j)) y + ∑ l ∈ range 6, vc k j l * ga (va k j l) (ax (yu k j l)) y
    obtain ⟨p,q,r⟩ := A k a j b
    --> p : |wu k j| ≤ 900;  q : 0 ≤ wa k j;  r : ∀ l ∈ range 6, |yu k j l| ≤ 900 ∧ 0 ≤ va k j l
    exact add_le_add (G _ _ _ p q) (sum_le_sum fun l c => G _ _ _ (r l c).1 (r l c).2))
  --> this : mu + 9 * sc 4000000 ≤ ∑ k ∈ range 12, vs k y
  unfold Vo VN; /-> ⊢ 0 ≤ ∑ k ∈ range 12, vs k y - (4 * sf (y - ax (-(2.5, 5.5).1)) + sf (y - ax 0) + 4 * sf (y - ax (2.5, 5.5).2)) - mu -/ linarith [C (-2.5) (by norm_num [abs_le]),C 0 (by simp),C 5.5 (by norm_num [abs_le])]
end

noncomputable section
open MeasureTheory Real Finset Numerics Filter Topology Function
def Ce (i j : ℕ) := rc 1 (X i) (X (i+1)) 0 (Z j) (Z (j+1))
def av {α : Type} [TopologicalSpace α] (L : PF α) (g : α → ℝ) := L.I g/L.M
lemma okx (F : Facts) {i} (h : i< nx) : Ok 1 (X i) (X (i+1)) := ⟨(F.2.2.1.1 i h).2,.inr ⟨rfl,(F.2.2.1.1 i h).1⟩⟩
lemma okz (F : Facts) {i} (h : i< nz) : Ok 0 (Z i) (Z (i+1)) := ⟨F.2.2.1.2 i h,.inl rfl⟩
lemma Mx (F : Facts) {i} (h : i< nx) : (iv 1 (X i) (X (i+1))).M=mx i := by rw [(okx F h).M,mx]; /-> ⊢ (X (i + 1) ^ (1 + 1) - X i ^ (1 + 1)) / (↑1 + 1) = (X (i + 1) ^ 2 - X i ^ 2) / 2 -/ norm_num
lemma Mz (F : Facts) {i} (h : i< nz) : (iv 0 (Z i) (Z (i+1))).M=mz i := by rw [(okz F h).M,mz]; /-> ⊢ (Z (i + 1) ^ (0 + 1) - Z i ^ (0 + 1)) / (↑0 + 1) = Z (i + 1) - Z i -/ norm_num
lemma CM (F : Facts) {i j} (h : i< nx) (k : j< nz) : (Ce i j).M=mx i*mz j := by rw [Ce,rcM,Mx F h,Mz F k]
lemma CP (F : Facts) {i j} (h : i< nx) (k : j< nz) : 0<(Ce i j).M := by rw [Ce,rcM]; /-> ⊢ 0 < (iv 1 (X i) (X (i + 1))).M * (iv 0 (Z j) (Z (j + 1))).M -/ exact mul_pos (okx F h).p (okz F k).p
@[fun_prop] lemma el_c (i j c) : Continuous fun x : ℝ×ℝ => el i j c x.1 x.2 := by unfold el; /-> ⊢ Continuous fun x => c 1 * (x.1 ^ 2 - xm i + (x.2 - zm j) ^ 2 - mz j ^ 2 / 12) + c 2 * (x.2 - zm j) -/ fun_prop
lemma el0 (F : Facts) {i j} (h : i< nx) (k : j< nz) (c) : HJ (Ce i j) (fun x => el i j c x.1 x.2) 0 := by
  refine ⟨el_c i j c,?_⟩
  --> ⊢ ((Ce i j).I fun x => el i j c x.1 x.2) = 0
  have a := (okx F h).P; have b := (okz F k).P
  --> a : ∀ (n : ℕ), HJ (iv 1 (X i) (X (i + 1))) (fun x => x ^ n) ((X (i + 1) ^ (1 + n + 1) - X i ^ (1 + n + 1)) / (↑(1 + n) + 1))
  --> b : ∀ (n : ℕ), HJ (iv 0 (Z j) (Z (j + 1))) (fun x => x ^ n) ((Z (j + 1) ^ (0 + n + 1) - Z j ^ (0 + n + 1)) / (↑(0 + n) + 1))
  refine ((((b 2).mul (c 1)).add (((b 1).mul (c 2-2*c 1*zm j)).add ((b 0).mul (c 1*(zm j^2-mz j^2/12)-c 2*zm j)))).mul (mx i)).eq (fun z => ?_) (by norm_num [zm,mz,-mul_eq_zero]; /-> ⊢ mx i * (c 1 * ((Z (j + 1) ^ 3 - Z j ^ 3) / 3) + ((c 2 - 2 * c 1 * ((Z (j + 1) + Z j) / 2)) * ((Z (j + 1) ^ 2 - Z j ^ 2) / 2) + (c 1 * (((Z (j + 1) + Z j) / 2) ^ 2 - (Z (j + 1) - Z j) ^ 2 / 12) - c 2 * ((Z (j + 1) + Z j) / 2)) * (Z (j + 1) - Z j))) = 0 -/ ring)
  --> z : ℝ
  --> ⊢ ((iv 1 (X i) (X (i + 1))).I fun x => (fun x => el i j c x.1 x.2) (x, z)) = mx i * (c 1 * z ^ 2 + ((c 2 - 2 * c 1 * zm j) * z ^ 1 + (c 1 * (zm j ^ 2 - mz j ^ 2 / 12) - c 2 * zm j) * z ^ 0))
  exact (((a 2).mul (c 1)).add ((a 0).mul (el i j c 0 z))).eq (fun r => by simp only [el]; ring) (by norm_num [el,mx,xm]; /-> ⊢ c 1 * ((X (i + 1) ^ 4 - X i ^ 4) / 4) + (c 1 * (-((X (i + 1) ^ 2 + X i ^ 2) / 2) + (z - zm j) ^ 2 - mz j ^ 2 / 12) + c 2 * (z - zm j)) * ((X (i + 1) ^ 2 - X i ^ 2) / 2) = (X (i + 1) ^ 2 - X i ^ 2) / 2 * (c 1 * z ^ 2 + ((c 2 - 2 * c 1 * zm j) * z + …)) -/ ring)
def en (m i j : ℕ) (x : ℝ×ℝ) (g p q : ℝ) := 0.4999*(p^2+q^2)+(u0 m i j+el i j (cf i j) x.1 x.2)*g^2
lemma flat (f : ℕ → ℕ → ℝ) : ∑ n∈range NN,f (n%nx) (n/nx)=∑ j∈range nz,∑ i∈range nx,f i j := by
  rw [NN]; induction nz with
  --> ⊢ ∑ n ∈ range (0 * nx), f (n % nx) (n / nx) = ∑ j ∈ range 0, ∑ i ∈ range nx, f i j
  | zero => simp
  | succ n h =>
    --> n : ℕ;  h : ∑ n ∈ range (n * nx), f (n % nx) (n / nx) = ∑ j ∈ range n, ∑ i ∈ range nx, f i j
    --> ⊢ ∑ n ∈ range ((n + 1) * nx), f (n % nx) (n / nx) = ∑ j ∈ range (n + 1), ∑ i ∈ range nx, f i j
    rw [Nat.succ_mul,sum_range_add,h,sum_range_succ]; congr 1
    --> ⊢ ∑ x ∈ range nx, f ((n * nx + x) % nx) ((n * nx + x) / nx) = ∑ i ∈ range nx, f i n
    refine sum_congr rfl fun i k => ?_
    --> i : ℕ;  k : i ∈ range nx  ⊢ f ((n * nx + i) % nx) ((n * nx + i) / nx) = f i n
    have k := mem_range.1 k
    --> k : i < nx
    rw [mul_comm,Nat.mul_add_mod,Nat.mul_add_div (by omega),Nat.mod_eq_of_lt k,Nat.div_eq_of_lt k,add_zero]
lemma ix (F : Facts) (n) : n%nx< nx := Nat.mod_lt _ (zero_lt_one.trans F.2.1.1)
lemma iz (F : Facts) {n} : n/nx< nz ↔ n<NN := Nat.div_lt_iff_lt_mul (zero_lt_one.trans F.2.1.1)
section
variable {g p q : ℝ×ℝ → ℝ}
lemma cell1 (F : Facts) (D : D2 g p q) {m i j} (hm : m<2) (h : i< nx) (k : j< nz) :
    mx i*mz j*(u0 m i j-os i j^2/dn m i j)*av (Ce i j) g^2+(0.4999-ep/2)*((Ce i j).I (fun x => p x^2)+(Ce i j).I (fun x => q x^2))≤(Ce i j).I fun x => en m i j x (g x) (p x) (q x) := by
  obtain ⟨cg,_,_,-,-⟩ := id D
  --> cg : Continuous g;  cp✝ : Continuous p;  cq✝ : Continuous q
  have H : 0< hh i j := lt_max_of_lt_left (sub_pos.2 (okx F h).1)
  have l t (a : t≤ hh i j) : 1.5/hh i j*t≤1.5 := by rw [div_mul_eq_mul_div,div_le_iff₀ H]; /-> ⊢ 1.5 * t ≤ 1.5 * hh i j -/ linarith
  have a := poi2 (okx F h) (okz F k) D (k:=1.5/hh i j) (by positivity) (l _ (le_max_left _ _)) (l _ (le_max_right _ _)) (Ce i j) rfl
  --> a : ((1.5 / hh i j) ^ 2 * (Ce i j).I fun x => (g x - (Ce i j).I g / (Ce i j).M) ^ 2) ≤ ((Ce i j).I fun x => p x ^ 2) + (Ce i j).I fun x => q x ^ 2
  have b := cellp _ (CP F h k) (W:=fun x => u0 m i j+el i j (cf i j) x.1 x.2) (el0 F h k (cf i j)) cg (by unfold el; fun_prop) (ep/2*(1.5/hh i j)^2) (u0 m i j) (os i j) (F.2.2.2.2.2.1 i h j k m hm) fun x s => ⟨(cellV i j x.1 x.2 !₂[x.1,0,x.2] (by simp) rfl (F.2.2.1.1 i h).1 s.1.1 s.1.2 s.2.1 s.2.2).1,le_rfl⟩
  --> b : (Ce i j).M * (u0 m i j - os i j ^ 2 / (ep / 2 * (1.5 / hh i j) ^ 2 + u0 m i j - os i j)) * ((Ce i j).I g / (Ce i j).M) ^ 2 ≤ ((Ce i j).I fun x => (u0 m i j + el i j (cf i j) x.1 x.2) * g x ^ 2) + ep / 2 * (1.5 / hh i j) ^ 2 * (Ce i j).I fun x => (g x - (Ce i j).I g / (Ce i j).M) ^ 2
  have c := (((((Ce i j).h fun x => p x^2).add ((Ce i j).h fun x => q x^2)).mul 0.4999).add ((Ce i j).h (fun x => (u0 m i j+el i j (cf i j) x.1 x.2)*g x^2) (by unfold el; fun_prop))).e
  --> c : ((Ce i j).I fun x => 0.4999 * (p x ^ 2 + q x ^ 2) + (u0 m i j + el i j (cf i j) x.1 x.2) * g x ^ 2) = 0.4999 * (((Ce i j).I fun x => p x ^ 2) + (Ce i j).I fun x => q x ^ 2) + (Ce i j).I fun x => (u0 m i j + el i j (cf i j) x.1 x.2) * g x ^ 2
  have := F.2.1.2.2.1
  --> this : 0 < ep
  unfold en av dn; rw [←CM F h k]
  --> ⊢ (Ce i j).M * (u0 m i j - os i j ^ 2 / (ep / 2 * (1.5 / hh i j) ^ 2 + u0 m i j - os i j)) * ((Ce i j).I g / (Ce i j).M) ^ 2 + … ≤ (Ce i j).I fun x => 0.4999 * (p x ^ 2 + q x ^ 2) + (u0 m i j + el i j (cf i j) x.1 x.2) * g x ^ 2
  linear_combination b+ep/2*a-c
lemma chx (F : Facts) (D : D2 g p q) {j} (k : j< nz) : ∑ i∈range nx,mz j*(kx i*(av (Ce (i+1) j) g-av (Ce i j) g)^2)≤∑ i∈range nx,(Ce i j).I fun x => p x^2 := by
  rw [←mul_sum,←Mz F k,←le_div_iff₀' (okz F k).p,sum_div]
  --> ⊢ ∑ i ∈ range nx, kx i * … ≤ ∑ i ∈ range nx, ((Ce i j).I fun x => p x ^ 2) / (iv 0 (Z j) (Z (j + 1))).M
  refine chain nx (fun i => av (iv 0 (Z j) (Z (j+1))) fun y => g (X i,y)) (fun i => av (Ce i j) g) ll rr _ fun i h s t z => ?_
  --> i : ℕ;  h : i < nx;  s t : ℝ;  z : i = 0 → s = 0
  --> ⊢ 2 * (((t * av (iv 0 (Z j) (Z (j + 1))) fun y => g (X (i + 1), y)) - s * av (iv 0 (Z j) (Z (j + 1))) fun y => g (X i, y)) - (t - s) * av (Ce i j) g) - (ll i * s ^ 2 + rr i * t ^ 2) ≤ …
  refine Fl.two ?_ (okx F h) (okz F k) D
  --> ⊢ Fl 1 (X i) (X (i + 1)) s t (ll i * s ^ 2 + rr i * t ^ 2)
  convert (okx F h).f1 (F.2.2.1.1 i h).1 s t (fun e => z ?_) using 1
  --> ⊢ ll i * s ^ 2 + rr i * t ^ 2 = (X (i + 1) ^ 2 * log (X (i + 1) / X i) / (X (i + 1) ^ 2 - X i ^ 2) - 0.5) * s ^ 2 + (0.5 - X i ^ 2 * log (X (i + 1) / X i) / (X (i + 1) ^ 2 - X i ^ 2)) * t ^ 2
  · rw [ll,rr,show 2*mx i=X (i+1)^2-X i^2 by rw [mx]; /-> ⊢ 2 * ((X (i + 1) ^ 2 - X i ^ 2) / 2) = X (i + 1) ^ 2 - X i ^ 2 -/ ring]
    --> ⊢ … + (if i = 0 then 0.5 else 0.5 - …) * t ^ 2 = (X (i + 1) ^ 2 * log (X (i + 1) / X i) / (X (i + 1) ^ 2 - X i ^ 2) - 0.5) * s ^ 2 + (0.5 - X i ^ 2 * log (X (i + 1) / X i) / (X (i + 1) ^ 2 - X i ^ 2)) * t ^ 2
    split_ifs with e
    --> e : i = 0  ⊢ … + 0.5 * t ^ 2 = …
    · simp [e,F.2.1.2.2.2.2.1]
    --> e : ¬i = 0
    --> ⊢ … = (X (i + 1) ^ 2 * log (X (i + 1) / X i) / (X (i + 1) ^ 2 - X i ^ 2) - 0.5) * s ^ 2 + (0.5 - X i ^ 2 * log (X (i + 1) / X i) / (X (i + 1) ^ 2 - X i ^ 2)) * t ^ 2
    · rfl
  --> e : X i = 0  ⊢ i = 0
  · cases i with
    --> h : 0 < nx;  z : 0 = 0 → s = 0;  e : X 0 = 0  ⊢ 0 = 0
    | zero => rfl
    --> h : i + 1 < nx;  z : i + 1 = 0 → s = 0;  e : X (i + 1) = 0  ⊢ i + 1 = 0
    | succ i => have := F.2.2.1.1 i (by omega); /-> this : 0 ≤ X i ∧ X i < X (i + 1) -/ linarith [this.1,this.2]
lemma chz (F : Facts) (D : D2 g p q) {i} (h : i< nx) : ∑ j∈range nz,mx i*(kz j*(av (Ce i (j+1)) g-av (Ce i j) g)^2)≤∑ j∈range nz,(Ce i j).I fun x => q x^2 := by
  rw [←mul_sum,←Mx F h,←le_div_iff₀' (okx F h).p,sum_div]
  --> ⊢ ∑ i_1 ∈ range nz, kz i_1 * (av (Ce i (i_1 + 1)) g - av (Ce i i_1) g) ^ 2 ≤ ∑ i_1 ∈ range nz, ((Ce i i_1).I fun x => q x ^ 2) / (iv 1 (X i) (X (i + 1))).M
  refine chain nz (fun j => av (iv 1 (X i) (X (i+1))) fun y => g (y,Z j)) (fun j => av (Ce i j) g) (mz ·/2) (mz ·/2) _ fun j k s t z => ?_
  --> j : ℕ;  k : j < nz;  s t : ℝ;  z : j = 0 → s = 0
  --> ⊢ 2 * (((t * av (iv 1 (X i) (X (i + 1))) fun y => g (y, Z (j + 1))) - s * av (iv 1 (X i) (X (i + 1))) fun y => g (y, Z j)) - (t - s) * av (Ce i j) g) - (mz j / 2 * s ^ 2 + mz j / 2 * t ^ 2) ≤ ((Ce i j).I fun x => q x ^ 2) / (iv 1 (X i) (X (i + 1))).M
  obtain ⟨c,_,_,a,b⟩ := D
  --> c : Continuous g;  cp✝ : Continuous p;  cq✝ : Continuous q
  --> a : ∀ (y x : ℝ), HasDerivAt (fun x => g (x, y)) (p (x, y)) x
  --> b : ∀ (x y : ℝ), HasDerivAt (fun y => g (x, y)) (q (x, y)) y
  have := ((okz F k).f0 s t).two (okz F k) (okx F h) (g:=fun x => g (x.2,x.1)) (p:=fun x => q (x.2,x.1)) (q:=fun x => p (x.2,x.1)) ⟨by fun_prop,by fun_prop,by fun_prop,b,a⟩
  rw [rcs g c,rcs (fun x => q x^2) (by fun_prop),rcM,mul_comm (PF.M _),←rcM] at this
  exact this
lemma twoD (F : Facts) (D : D2 g p q) (m) (hm : m<2) : 0≤∑ n∈range NN,(Ce (n%nx) (n/nx)).I (fun x => en m (n%nx) (n/nx) x (g x) (p x) (q x))+∑ k∈range 4,(∑ n∈range NN,pm m n k*av (Ce (n%nx) (n/nx)) g)^2 := by
  let v i j := av (Ce i j) g
  have n0 := zero_lt_one.trans F.2.1.1
  --> n0 : 0 < nx
  refine (ldl F m hm (fun n => if n<NN then v (n%nx) (n/nx) else 0) fun n h => if_neg (by omega)).trans (add_le_add ?_ (le_of_eq (sum_congr rfl fun k _ => ?_)))
  swap
  --> k : ℕ;  x✝ : k ∈ range 4
  --> ⊢ (∑ n ∈ range NN, pm m n k * if n < NN then v (n % nx) (n / nx) else 0) ^ 2 = …
  · congr 1; /-> ⊢ … = ∑ n ∈ range NN, … -/ exact sum_congr rfl fun n h => by rw [if_pos (mem_range.1 h)]
  --> ⊢ ∑ n ∈ range NN, (dg m n * (if n < NN then v (n % nx) (n / nx) else 0) ^ 2 + ex n * ((if n + 1 < NN then v ((n + 1) % nx) ((n + 1) / nx) else 0) - if n < NN then v (n % nx) (n / nx) else 0) ^ 2 + ez n * ((if n + nx < NN then v ((n + nx) % nx) ((n + nx) / nx) else 0) - if n < NN then v (n % nx) (n / nx) else 0) ^ 2) ≤ ∑ n ∈ range NN, …
  let w i j := mx i*mz j*(u0 m i j-os i j^2/dn m i j)*v i j^2+(0.4999-ep/2)*(mz j*(kx i*(v (i+1) j-v i j)^2)+mx i*(kz j*(v i (j+1)-v i j)^2))
  refine le_trans (b:=∑ n∈range NN,w (n%nx) (n/nx)) (le_of_eq (sum_congr rfl fun n h => ?_)) ?_
  --> n : ℕ;  h : n ∈ range NN  ⊢ … + … = w (n % nx) (n / nx)
  · have h := mem_range.1 h
    --> h : n < NN
    have a : kx (n%nx)*((if n+1<NN then v ((n+1)%nx) ((n+1)/nx) else 0)-v (n%nx) (n/nx))^2=kx (n%nx)*(v (n%nx+1) (n/nx)-v (n%nx) (n/nx))^2 := by
      by_cases e : n%nx+1< nx
      --> e : n % nx + 1 < nx
      · obtain ⟨a,b⟩ : (n+1)/nx=n/nx ∧ (n+1)%nx=n%nx+1 := (Nat.div_mod_unique n0).2 ⟨by linarith [Nat.mod_add_div n nx],e⟩
        rw [if_pos ((iz F).1 (a ▸ (iz F).2 h)),a,b]
      --> e : ¬n % nx + 1 < nx
      · simp [kx,e]
    have b : kz (n/nx)*((if n+nx<NN then v ((n+nx)%nx) ((n+nx)/nx) else 0)-v (n%nx) (n/nx))^2=kz (n/nx)*(v (n%nx) (n/nx+1)-v (n%nx) (n/nx))^2 := by
      simp only [←iz F,Nat.add_div_right _ n0,Nat.add_mod_right,kz]; /-> ⊢ (if n / nx + 1 < nz then 1 / (mz (n / nx) / 2 + mz (n / nx + 1) / 2) else 0) * ((if n / nx + 1 < nz then v (n % nx) (n / nx + 1) else 0) - v (n % nx) (n / nx)) ^ 2 = (if n / nx + 1 < nz then 1 / (mz (n / nx) / 2 + mz (n / nx + 1) / 2) else 0) * … -/ split_ifs <;> simp
    simp only [if_pos h,w,dg,ex,ez,ms]
    linear_combination (0.4999-ep/2)*(mz (n/nx)*a+mx (n%nx)*b)
  --> ⊢ ∑ n ∈ range NN, w (n % nx) (n / nx) ≤ …
  rw [flat w,flat fun i j => (Ce i j).I fun x => en m i j x (g x) (p x) (q x)]
  --> ⊢ ∑ j ∈ range nz, ∑ i ∈ range nx, w i j ≤ ∑ j ∈ range nz, ∑ i ∈ range nx, (Ce i j).I fun x => en m i j x (g x) (p x) (q x)
  refine le_trans ?_ (sum_le_sum fun j k => sum_le_sum fun i h => cell1 F D hm (mem_range.1 h) (mem_range.1 k))
  --> ⊢ … ≤ ∑ i ∈ range nz, ∑ i_1 ∈ range nx, (mx i_1 * mz i * (u0 m i_1 i - os i_1 i ^ 2 / dn m i_1 i) * av (Ce i_1 i) g ^ 2 + (0.4999 - ep / 2) * (((Ce i_1 i).I fun x => p x ^ 2) + (Ce i_1 i).I fun x => q x ^ 2))
  simp only [w,sum_add_distrib,←mul_sum _ _ (0.4999-ep/2)]
  refine add_le_add le_rfl (mul_le_mul_of_nonneg_left (add_le_add (sum_le_sum fun j k => chx F D (mem_range.1 k)) ?_) (by linarith [F.2.1.2.2.2.1]))
  --> ⊢ ∑ x ∈ range nz, ∑ x_1 ∈ range nx, mx x_1 * (kz x * (v x_1 (x + 1) - v x_1 x) ^ 2) ≤ ∑ x ∈ range nz, ∑ x_1 ∈ range nx, (Ce x_1 x).I fun x => q x ^ 2
  rw [sum_comm,sum_comm (s:=range nz)]
  --> ⊢ ∑ y ∈ range nx, ∑ x ∈ range nz, mx y * (kz x * (v y (x + 1) - v y x) ^ 2) ≤ ∑ y ∈ range nx, ∑ x ∈ range nz, (Ce y x).I fun x => q x ^ 2
  exact sum_le_sum fun j k => chz F D (mem_range.1 k)
end
@[fun_prop] lemma thc {α : Type} [MetricSpace α] [LocallyCompactSpace α] (f : α → ℝ → ℝ) (h : Continuous fun p : α×ℝ => f p.1 p.2) : Continuous fun y => av Th (f y) := (ivc _ _ _ f h).div_const _
lemma ths (i j) (H : ℝ×ℝ → ℝ → ℝ) (c : Continuous (uncurry H)) : HJ Th (fun t => (Ce i j).I (H · t)) ((Ce i j).I fun x => Th.I (H x)) := by
  have a := ivc 1 (X i) (X (i+1)) fun (p : ℝ×ℝ) r => H (r,p.2) p.1
  --> a : Continuous fun y => (iv 1 (X i) (X (i + 1))).I fun r => H (r, y.2) y.1
  refine ⟨ivc _ _ _ (fun t z => (iv 1 (X i) (X (i+1))).I fun r => H (r,z) t) a,?_⟩
  --> ⊢ (Th.I fun t => (Ce i j).I fun x => H x t) = (Ce i j).I fun x => Th.I (H x)
  refine (ivs _ _ _ _ _ _ (fun t z => (iv 1 (X i) (X (i+1))).I fun r => H (r,z) t) a).trans ?_
  --> ⊢ ((iv 0 (Z j) (Z (j + 1))).I fun y => (iv 0 (-π) π).I fun x => (iv 1 (X i) (X (i + 1))).I fun r => H (r, y) x) = (Ce i j).I fun x => Th.I (H x)
  exact congrArg (iv 0 _ _).I (funext fun z => ivs _ _ _ _ _ _ fun t r => H (r,z) t)
lemma angular (F : Facts) (G P Q H : ℝ×ℝ → ℝ → ℝ) (cG : Continuous (uncurry G)) (cP : Continuous (uncurry P)) (cQ : Continuous (uncurry Q)) (cH : Continuous (uncurry H))
    (dp : ∀ z t r,HasDerivAt (fun r => G (r,z) t) (P (r,z) t) r) (dq : ∀ r t z,HasDerivAt (fun z => G (r,z) t) (Q (r,z) t) z)
    (T : ℝ×ℝ → ℝ → ℝ) (cT : Continuous (uncurry T)) (dt : ∀ x t,HasDerivAt (G x) (x.1*T x t) t) (pe : ∀ x,G x π=G x (-π))
    (l : ∀ i< nx,∀ j,∀ x∈(Ce i j).S,∀ t,en 0 i j x (G x t) (P x t) (Q x t)+0.4999*T x t^2≤H x t) :
    0≤∑ n∈range NN,(Ce (n%nx) (n/nx)).I (fun x => Th.I (H x))+Th.M*∑ k∈range 4,(∑ n∈range NN,pm 0 n k*av (Ce (n%nx) (n/nx)) fun x => av Th (G x))^2 := by
  have D : D2 (fun x => av Th (G x)) (fun x => av Th (P x)) (fun x => av Th (Q x)) := ⟨thc _ cG,thc _ cP,thc _ cQ,
    fun z r => (ivd _ _ _ (f:=fun r => G (r,z)) (f':=fun r => P (r,z)) (by fun_prop) (by fun_prop) (dp z) r).div_const _,
    fun r z => (ivd _ _ _ (f:=fun z => G (r,z)) (f':=fun z => Q (r,z)) (by fun_prop) (by fun_prop) (dq r) z).div_const _⟩
  have D' t : D2 (fun x => G x t-av Th (G x)) (fun x => P x t-av Th (P x)) (fun x => Q x t-av Th (Q x)) := ⟨.sub (by fun_prop) D.c,.sub (by fun_prop) D.cp,.sub (by fun_prop) D.cq,fun z r => (dp z t r).sub (D.dp z r),fun r z => (dq r t z).sub (D.dq r z)⟩
  let R n x t := en 1 (n%nx) (n/nx) x (G x t-av Th (G x)) (P x t-av Th (P x)) (Q x t-av Th (Q x))
  have cR n : Continuous (uncurry (R n)) := by simp only [R,en,el]; /-> ⊢ Continuous (uncurry fun x t => 0.4999 * ((P x t - av Th (P x)) ^ 2 + (Q x t - av Th (Q x)) ^ 2) + (u0 1 (n % nx) (n / nx) + (cf (n % nx) (n / nx) 1 * (x.1 ^ 2 - xm (n % nx) + (x.2 - zm (n / nx)) ^ 2 - mz (n / nx) ^ 2 / 12) + cf (n % nx) (n / nx) 2 * (x.2 - zm (n / nx)))) * (G x t - av Th (G x)) ^ 2) -/ fun_prop
  have a := (Th.k 0).le (HJ.sum (range NN) fun n => ths (n%nx) (n/nx) _ (cR n)) fun t _ => by simpa [pm] using twoD F (D' t) 1 one_lt_two
  --> a : 0 * Th.M ≤ ∑ i ∈ range NN, (Ce (i % nx) (i / nx)).I fun x => Th.I (R i x)
  have b := mul_nonneg okT.p.le (twoD F D 0 two_pos)
  --> b : 0 ≤ (iv 0 (-π) π).M * ((∑ n ∈ range NN, (Ce (n % nx) (n / nx)).I fun x => en 0 (n % nx) (n / nx) x (av Th (G x)) (av Th (P x)) (av Th (Q x))) + ∑ k ∈ range 4, (∑ n ∈ range NN, pm 0 n k * av (Ce (n % nx) (n / nx)) fun x => av Th (G x)) ^ 2)
  have c := sum_le_sum (s:=range NN) fun n _ => ((((Ce (n%nx) (n/nx)).h (fun x => en 0 (n%nx) (n/nx) x (av Th (G x)) (av Th (P x)) (av Th (Q x))) (by unfold en el; fun_prop)).mul Th.M).add (PF.h _ _ (ivc 0 (-π) π _ (cR n)))).le (PF.h _ _ (ivc 0 (-π) π H cH)) fun x s => by
    --> n : ℕ;  x✝ : n ∈ range NN;  x : ℝ × ℝ;  s : x ∈ (Ce (n % nx) (n / nx)).S
    --> ⊢ Th.M * en 0 (n % nx) (n / nx) x (av Th (G x)) (av Th (P x)) (av Th (Q x)) + (iv 0 (-π) π).I (R n x) ≤ (iv 0 (-π) π).I (H x)
    have h := ix F n
    --> h : n % nx < nx
    simp only [R]
    --> ⊢ (… + (iv 0 (-π) π).I fun t => en 1 (n % nx) (n / nx) x (G x t - av Th (G x)) (P x t - av Th (P x)) (Q x t - av Th (Q x))) ≤ (iv 0 (-π) π).I (H x)
    generalize n%nx=i at *; generalize n/nx=j at *
    --> i : ℕ;  h : i < nx;  j : ℕ;  s : x ∈ (Ce i j).S
    --> ⊢ (Th.M * en 0 i j x (av Th (G x)) (av Th (P x)) (av Th (Q x)) + (iv 0 (-π) π).I fun t => en 1 i j x (G x t - av Th (G x)) (P x t - av Th (P x)) (Q x t - av Th (Q x))) ≤ (iv 0 (-π) π).I (H x)
    have e := ((((Th.h fun t => (P x t-av Th (P x))^2).add (Th.h fun t => (Q x t-av Th (Q x))^2)).mul 0.4999).add ((Th.h fun t => (G x t-av Th (G x))^2).mul (u0 1 i j+el i j (cf i j) x.1 x.2))).e
    --> e : (Th.I fun x_1 => 0.4999 * ((P x x_1 - av Th (P x)) ^ 2 + (Q x x_1 - av Th (Q x)) ^ 2) + (u0 1 i j + el i j (cf i j) x.1 x.2) * (G x x_1 - av Th (G x)) ^ 2) = 0.4999 * ((Th.I fun t => (P x t - av Th (P x)) ^ 2) + Th.I fun t => (Q x t - av Th (Q x)) ^ 2) + (u0 1 i j + el i j (cf i j) x.1 x.2) * Th.I fun t => (G x t - av Th (G x)) ^ 2
    have k := (((((Th.h fun t => P x t^2).add (Th.h fun t => Q x t^2)).mul 0.4999).add ((Th.h fun t => G x t^2).mul (u0 0 i j+el i j (cf i j) x.1 x.2))).add ((Th.h fun t => T x t^2).mul 0.4999)).le (Th.h (H x)) fun t _ => l i h j x s t
    --> k : ((0.4999 * ((Th.I fun t => P x t ^ 2) + Th.I fun t => Q x t ^ 2) + (u0 0 i j + el i j (cf i j) x.1 x.2) * Th.I fun t => G x t ^ 2) + 0.4999 * Th.I fun t => T x t ^ 2) ≤ Th.I (H x)
    have v f (c : Continuous f) : Th.I (fun t => f t^2)=Th.I (fun t => (f t-av Th f)^2)+Th.M*av Th f^2 := by simpa [av] using Th.var okT.p c 0
    rw [v (P x) (by fun_prop),v (Q x) (by fun_prop),v (G x) (by fun_prop)] at k
    --> k : (0.4999 * ((Th.I fun t => (P x t - av Th (P x)) ^ 2) + Th.M * av Th (P x) ^ 2 + ((Th.I fun t => (Q x t - av Th (Q x)) ^ 2) + Th.M * av Th (Q x) ^ 2)) + … * ((Th.I fun t => (G x t - av Th (G x)) ^ 2) + Th.M * av Th (G x) ^ 2) + 0.4999 * Th.I fun t => T x t ^ 2) ≤ Th.I (H x)
    have w := wirt (f:=fun t => G x t-av Th (G x)) ⟨fun t => (dt x t).sub_const _,by fun_prop⟩ (by simp only [pe]) (((Th.h (G x)).add (Th.k (-av Th (G x)))).eq (fun _ => by ring) (by rw [av,neg_mul,div_mul_cancel₀ _ okT.p.ne']; /-> ⊢ Th.I (G x) + -Th.I (G x) = 0 -/ ring))
    --> w : (Th.I fun x_1 => (G x x_1 - av Th (G x)) ^ 2) ≤ Th.I fun x_1 => (x.1 * T x x_1) ^ 2
    obtain ⟨x0,x1⟩ := F.2.2.1.1 i h
    --> x0 : 0 ≤ X i;  x1 : X i < X (i + 1)
    have w := w.trans ((Th.h fun t => (x.1*T x t)^2).le ((Th.h fun t => T x t^2).mul (X (i+1)^2)) fun t _ => by rw [mul_pow]; /-> t : ℝ;  x✝ : t ∈ Th.S  ⊢ x.1 ^ 2 * T x t ^ 2 ≤ X (i + 1) ^ 2 * T x t ^ 2 -/ exact mul_le_mul_of_nonneg_right (pow_le_pow_left₀ (x0.trans s.1.1) s.1.2 2) (sq_nonneg _))
    --> w : (Th.I fun x_1 => (G x x_1 - av Th (G x)) ^ 2) ≤ X (i + 1) ^ 2 * Th.I fun t => T x t ^ 2
    rw [←div_le_iff₀' (pow_pos (x0.trans_lt x1) 2)] at w
    --> w : (Th.I fun x_1 => (G x x_1 - av Th (G x)) ^ 2) / X (i + 1) ^ 2 ≤ Th.I fun t => T x t ^ 2
    simp only [en]; rw [e]; simp only [u0,Nat.cast_zero,Nat.cast_one] at k ⊢
    --> k : (… + (cf i j 0 - mu + 0.4999 * 0 / X (i + 1) ^ 2 + el i j (cf i j) x.1 x.2) * … + 0.4999 * Th.I fun t => T x t ^ 2) ≤ Th.I (H x)
    --> ⊢ Th.M * (0.4999 * (av Th (P x) ^ 2 + av Th (Q x) ^ 2) + (cf i j 0 - mu + 0.4999 * 0 / X (i + 1) ^ 2 + el i j (cf i j) x.1 x.2) * av Th (G x) ^ 2) + (0.4999 * ((Th.I fun t => (P x t - av Th (P x)) ^ 2) + Th.I fun t => (Q x t - av Th (Q x)) ^ 2) + (cf i j 0 - mu + 0.4999 * 1 / X (i + 1) ^ 2 + el i j (cf i j) x.1 x.2) * Th.I fun t => (G x t - av Th (G x)) ^ 2) ≤ (iv 0 (-π) π).I (H x)
    linear_combination k+0.4999*w
  --> c : ∑ i ∈ range NN, ((Th.M * (Ce (i % nx) (i / nx)).I fun x => en 0 (i % nx) (i / nx) x (av Th (G x)) (av Th (P x)) (av Th (Q x))) + (Ce (i % nx) (i / nx)).I fun y => (iv 0 (-π) π).I (R i y)) ≤ ∑ i ∈ range NN, (Ce (i % nx) (i / nx)).I fun y => (iv 0 (-π) π).I (H y)
  rw [sum_add_distrib,←mul_sum] at c
  --> c : ((Th.M * ∑ i ∈ range NN, …) + ∑ x ∈ range NN, (Ce (x % nx) (x / nx)).I fun y => (iv 0 (-π) π).I (R x y)) ≤ …
  linarith
end

noncomputable section
open MeasureTheory Real Finset Numerics Filter Topology Function
def cy (x : ℝ×ℝ) (t : ℝ) : Space := x.1•(cos t•e3 0+sin t•e3 1)+x.2•e3 2
lemma cye (x t) : cy x t= !₂[x.1*cos t,x.1*sin t,x.2] := by ext k; /-> k : Fin 3  ⊢ (cy x t).ofLp k = !₂[x.1 * cos t, x.1 * sin t, x.2].ofLp k -/ fin_cases k <;> simp [cy]
lemma cyr (x t) : cy x t 0^2+cy x t 1^2=x.1^2 := by simp [cye]; /-> ⊢ (x.1 * cos t) ^ 2 + (x.1 * sin t) ^ 2 = x.1 ^ 2 -/ linear_combination x.1^2*cos_sq_add_sin_sq t
def rho (y : Space) := √(y 0^2+y 1^2)
lemma rho2 (y) : rho y^2=y 0^2+y 1^2 := sq_sqrt (by positivity)
def CS (i j : ℕ) : Set Space := {y | rho y∈Set.Ico (X i) (X (i+1)) ∧ y 2∈Set.Ico (Z j) (Z (j+1))}
lemma CSm (i j) : MeasurableSet (CS i j) := (measurableSet_Ico.preimage (f:=rho) (by unfold rho; fun_prop)).inter (measurableSet_Ico.preimage (f:=fun y : Space => y 2) (by fun_prop))
lemma CSb (i j) : Bornology.IsBounded (CS i j) := by
  refine isBounded_iff_forall_norm_le.2 ⟨√(X (i+1)^2+(Z j^2+Z (j+1)^2)),fun y ⟨⟨_,a⟩,b,c⟩ => le_sqrt_of_sq_le ?_⟩
  --> y : Space;  x✝ : y ∈ CS i j;  left✝ : X i ≤ rho y;  a : rho y < X (i + 1);  b : Z j ≤ y.ofLp 2
  --> c : y.ofLp 2 < Z (j + 1)  ⊢ ‖y‖ ^ 2 ≤ X (i + 1) ^ 2 + (Z j ^ 2 + Z (j + 1) ^ 2)
  rw [n3,←rho2]; refine add_le_add (pow_le_pow_left₀ (sqrt_nonneg _) a.le 2) ?_
  --> ⊢ y.ofLp 2 ^ 2 ≤ Z j ^ 2 + Z (j + 1) ^ 2
  rcases le_total 0 (y 2) with h|h <;> nlinarith [sq_nonneg (Z j),sq_nonneg (Z (j+1))]
lemma CSi (i j) {H : Space → ℝ} (c : Continuous H) : IntegrableOn H (CS i j) := (c.continuousOn.integrableOn_compact (CSb i j).isCompact_closure).mono_set subset_closure
lemma split3 {H : Space → ℝ} (h : Integrable H) : ∫ y,H y=∫ z,∫ p : ℝ×ℝ,H !₂[p.1,p.2,z] := by
  let e : Space ≃ᵐ ℝ×ℝ×ℝ := (MeasurableEquiv.toLp 2 (Fin 3 → ℝ)).symm.trans ((MeasurableEquiv.piFinSuccAbove (fun _ => ℝ) 2).trans ((MeasurableEquiv.refl ℝ).prodCongr MeasurableEquiv.finTwoArrow))
  have m : MeasurePreserving e := (((MeasurePreserving.id volume).prod (volume_preserving_finTwoArrow ℝ)).comp (volume_preserving_piFinSuccAbove (fun _ : Fin 3 => ℝ) 2)).comp (PiLp.volume_preserving_ofLp (Fin 3))
  have k z p : e.symm (z,p)= !₂[p.1,p.2,z] := e.injective (by rw [e.apply_symm_apply]; /-> z : ℝ;  p : ℝ × ℝ  ⊢ (z, p) = e !₂[p.1, p.2, z] -/ rfl)
  rw [←m.symm.integral_comp']; simp only [←k]
  --> ⊢ ∫ (x : ℝ × ℝ × ℝ), H (e.symm x) ∂volume = ∫ (z : ℝ) (p : ℝ × ℝ), H (e.symm (z, p))
  exact integral_prod _ (m.symm.integrable_comp_of_integrable h)
lemma cyl (i j) (x0 : 0≤X i) {H : Space → ℝ} (c : Continuous H) : ∫ y in CS i j,H y=(Ce i j).I fun x => Th.I fun t => H (cy x t) := by
  rw [←integral_indicator (CSm i j),split3 ((CSi i j c).integrable_indicator (CSm i j))]
  --> ⊢ ∫ (z : ℝ) (p : ℝ × ℝ), (CS i j).indicator H !₂[p.1, p.2, z] = (Ce i j).I fun x => Th.I fun t => H (cy x t)
  simp only [Ce,rc,Th,iv,pow_zero,one_mul,pow_one]
  --> ⊢ … = ∫ (y : ℝ) in Set.Icc (Z j) (Z (j + 1)), ∫ (x : ℝ) in Set.Icc (X i) (X (i + 1)), |x| * ∫ (t : ℝ) in Set.Icc (-π) π, H (cy (x, y) t)
  rw [integral_Icc_eq_integral_Ico,←integral_indicator measurableSet_Ico]
  --> ⊢ … = ∫ (x : ℝ), (Set.Ico (Z j) (Z (j + 1))).indicator (fun t => ∫ (x : ℝ) in Set.Icc (X i) (X (i + 1)), |x| * ∫ (t_1 : ℝ) in Set.Icc (-π) π, H (cy (x, t) t_1)) x
  congr 1; ext z
  --> z : ℝ  ⊢ ∫ (p : ℝ × ℝ), … = … … z
  by_cases h : z∈Set.Ico (Z j) (Z (j+1))
  swap
  --> h : z ∉ Set.Ico (Z j) (Z (j + 1))
  · have (p : ℝ×ℝ) : !₂[p.1,p.2,z]∉CS i j := fun k => h k.2
    simp only [Set.indicator_of_notMem h,Set.indicator_of_notMem (this _),integral_zero]
  --> h : z ∈ Set.Ico (Z j) (Z (j + 1))
  rw [Set.indicator_of_mem h,←integral_comp_polarCoord_symm]
  --> ⊢ ∫ (p : ℝ × ℝ) in polarCoord.target, p.1 • (CS i j).indicator H !₂[(↑polarCoord.symm p).1, (↑polarCoord.symm p).2, z] = ∫ (x : ℝ) in Set.Icc (X i) (X (i + 1)), |x| * ∫ (t : ℝ) in Set.Icc (-π) π, H (cy (x, z) t)
  trans ∫ p in Set.Ioi 0 ×ˢ Set.Ioo (-π) π,(Set.Ico (X i) (X (i+1)) ×ˢ Set.univ).indicator (fun p : ℝ×ℝ => |p.1| *H (cy (p.1,z) p.2)) p
  --> ⊢ … = ∫ (p : ℝ × ℝ) in Set.Ioi 0 ×ˢ Set.Ioo (-π) π, (Set.Ico (X i) (X (i + 1)) ×ˢ Set.univ).indicator (fun p => |p.1| * H (cy (p.1, z) p.2)) p
  · refine setIntegral_congr_fun (measurableSet_Ioi.prod measurableSet_Ioo) fun p k => ?_
    --> p : ℝ × ℝ;  k : p ∈ polarCoord.target
    --> ⊢ p.1 • (CS i j).indicator H !₂[(↑polarCoord.symm p).1, (↑polarCoord.symm p).2, z] = (Set.Ico (X i) (X (i + 1)) ×ˢ Set.univ).indicator (fun p => |p.1| * H (cy (p.1, z) p.2)) p
    have k : 0< p.1 := k.1
    have e : cy (p.1,z) p.2∈CS i j ↔ p∈Set.Ico (X i) (X (i+1)) ×ˢ Set.univ := and_congr (by rw [rho,cyr,sqrt_sq k.le]) (by simpa [cye] using h)
    simp only [polarCoord_symm_apply]; rw [←cye (p.1,z)]
    --> ⊢ p.1 • (CS i j).indicator H (cy (p.1, z) p.2) = …
    classical simp only [Set.indicator_apply,e,abs_of_pos k,smul_eq_mul,mul_ite,mul_zero]
  --> ⊢ ∫ (p : ℝ × ℝ) in Set.Ioi 0 ×ˢ Set.Ioo (-π) π, (Set.Ico (X i) (X (i + 1)) ×ˢ Set.univ).indicator (fun p => |p.1| * H (cy (p.1, z) p.2)) p = …
  rw [setIntegral_indicator (measurableSet_Ico.prod .univ),Set.prod_inter_prod,Set.inter_univ,Measure.volume_eq_prod,setIntegral_prod]
  --> ⊢ ∫ (x : ℝ) in Set.Ioi 0 ∩ Set.Ico (X i) (X (i + 1)), ∫ (y : ℝ) in Set.Ioo (-π) π, |(x, y).1| * H (cy ((x, y).1, z) (x, y).2) = …
  · simp only [integral_const_mul,integral_Icc_eq_integral_Ioo]
    --> ⊢ ∫ (x : ℝ) in …, |x| * ∫ (a : ℝ) in Set.Ioo (-π) π, H (cy (x, z) a) = ∫ (x : ℝ) in Set.Ioo (X i) (X (i + 1)), |x| * ∫ (t : ℝ) in Set.Ioo (-π) π, H (cy (x, z) t)
    refine setIntegral_congr_set (((ae_eq_refl _).inter Ioo_ae_eq_Ico.symm).trans (Eq.eventuallyEq ?_))
    --> ⊢ Set.Ioi 0 ∩ Set.Ioo (X i) (X (i + 1)) = Set.Ioo (X i) (X (i + 1))
    exact Set.inter_eq_right.2 fun x h => x0.trans_lt h.1
  --> ⊢ IntegrableOn (fun x => |x.1| * H (cy (x.1, z) x.2)) ((Set.Ioi 0 ∩ Set.Ico (X i) (X (i + 1))) ×ˢ Set.Ioo (-π) π) (volume.prod volume)
  · exact (Continuous.continuousOn (by unfold cy; fun_prop) |>.integrableOn_compact (isCompact_Icc.prod isCompact_Icc)).mono_set (Set.prod_mono (Set.inter_subset_right.trans Set.Ico_subset_Icc_self) Set.Ioo_subset_Icc_self)
lemma uniq {g : ℕ → ℝ} {N} (h : ∀ i<N,g i< g (i+1)) {i j r} (a : i<N) (b : j<N) (c : r∈Set.Ico (g i) (g (i+1))) (d : r∈Set.Ico (g j) (g (j+1))) : i=j := by
  have m i j (l : i≤ j) : j<N → g i≤ g j := by
    induction j,l using Nat.le_induction with
    --> ⊢ i < N → g i ≤ g i
    | base => simp
    --> b : j✝¹ < N;  d : r ∈ Set.Ico (g j✝¹) (g (j✝¹ + 1));  k : j < N → g i ≤ g j
    --> ⊢ j + 1 < N → g i ≤ g (j + 1)
    | succ j _ k => exact fun _ => (k (by omega)).trans (h j (by omega)).le
  rcases lt_trichotomy i j with e|e|e
  --> e : i < j
  · linarith [m (i+1) j e b,c.2,d.1]
  --> e : i = j
  · exact e
  --> e : j < i
  · linarith [m (j+1) i e a,c.1,d.2]
abbrev CN (n : ℕ) := CS (n%nx) (n/nx)
lemma CNu (F : Facts) {n m y} (a : n∈range NN) (b : m∈range NN) (c : y∈CN n) (d : y∈CN m) : n=m := by
  rw [←Nat.mod_add_div n nx,uniq (fun i h => (okx F h).1) (ix F n) (ix F m) c.1 d.1,uniq F.2.2.1.2 ((iz F).2 (mem_range.1 a)) ((iz F).2 (mem_range.1 b)) c.2 d.2,Nat.mod_add_div]
lemma outside (F : Facts) (y) (h : y∉⋃ n∈range NN,CN n) : 0≤Vo y := by
  obtain ⟨n1,-,-,-,x0,x1,z0,z1⟩ := F.2.1
  --> n1 : 1 < nx;  x0 : X 0 = 0;  x1 : 2900 ≤ X nx;  z0 : Z 0 ≤ -2900;  z1 : 2900 ≤ Z nz
  refine farV F y fun u k => ?_
  --> u : ℝ;  k : |u| ≤ 900  ⊢ 4000000 ≤ ‖y - ax u‖ ^ 2
  obtain ⟨_,_⟩ := abs_le.1 k
  --> left✝ : -900 ≤ u;  right✝ : u ≤ 900
  rw [dax,←rho2]
  --> ⊢ 4000000 ≤ rho y ^ 2 + (y.ofLp 2 - u) ^ 2
  obtain a|⟨i,a,b⟩ := locate X (rho y) (x0.le.trans (sqrt_nonneg _)) nx
  --> a : X nx ≤ rho y
  · nlinarith [sq_nonneg (y 2-u)]
  --> i : ℕ;  a : i < nx;  b : X i ≤ rho y ∧ rho y < X (i + 1)
  obtain c|c := le_total (y 2) (Z 0)
  --> c : y.ofLp 2 ≤ Z 0
  · linarith [sq_nonneg (rho y),sq_nonneg (y 2-u+2000)]
  --> c : Z 0 ≤ y.ofLp 2
  obtain c|⟨j,c,d⟩ := locate Z _ c nz
  --> c : Z nz ≤ y.ofLp 2
  · linarith [sq_nonneg (rho y),sq_nonneg (y 2-u-2000)]
  --> j : ℕ;  c : j < nz;  d : Z j ≤ y.ofLp 2 ∧ y.ofLp 2 < Z (j + 1)
  obtain ⟨e,f⟩ : (i+nx*j)/nx=j ∧ (i+nx*j)%nx=i := (Nat.div_mod_unique (by omega)).2 ⟨rfl,a⟩
  exact (h (Set.mem_iUnion₂.2 ⟨i+nx*j,mem_range.2 ((iz F).1 (by rwa [e])),by rw [CN,e,f]; exact ⟨b,d⟩⟩)).elim
def stp (c : ℕ → ℝ) (y : Space) := ∑ n∈range NN,(CN n).indicator (fun _ => c n) y
lemma stpn (c) : Nice (stp c) := by
  refine ⟨Finset.measurable_sum _ fun n _ => measurable_const.indicator (CSm _ _),⟨∑ n∈range NN,‖c n‖,fun y => norm_sum_le_of_le _ fun n _ => norm_indicator_le_norm_self _ _⟩,?_⟩
  --> ⊢ ∃ R, ∀ (x : Space), stp c x ≠ 0 → ‖x‖ ≤ R
  obtain ⟨R,h⟩ := ((Bornology.isBounded_biUnion_finset (range NN) (f:=CN)).2 fun n _ => CSb _ _).exists_norm_le
  --> R : ℝ;  h : ∀ x ∈ ⋃ i ∈ range NN, CN i, ‖x‖ ≤ R
  refine ⟨R,fun y k => h y ?_⟩
  --> y : Space;  k : stp c y ≠ 0  ⊢ y ∈ ⋃ i ∈ range NN, CN i
  obtain ⟨n,a,b⟩ := exists_ne_zero_of_sum_ne_zero k
  --> n : ℕ;  a : n ∈ range NN;  b : (CN n).indicator (fun x => c n) y ≠ 0
  exact Set.mem_iUnion₂.2 ⟨n,a,Set.mem_of_indicator_ne_zero b⟩
lemma CNi (F : Facts) {n} (h : n∈range NN) {H : Space → ℝ} (c : Continuous H) : HI ((CN n).indicator H) (Th.M*ms n*av (Ce (n%nx) (n/nx)) fun x => av Th fun t => H (cy x t)) := by
  refine ⟨(CSi _ _ c).integrable_indicator (CSm _ _),?_⟩
  --> ⊢ ∫ (x : Space), (CN n).indicator H x = Th.M * ms n * …
  have a := ix F n; have b := (iz F).2 (mem_range.1 h)
  --> a : n % nx < nx;  b : n / nx < nz
  have := CP F a b; have : 0<Th.M := okT.p
  rw [integral_indicator (CSm _ _),cyl _ _ (F.2.2.1.1 _ a).1 c,ms,←CM F a b]
  --> ⊢ ((Ce (n % nx) (n / nx)).I fun x => Th.I fun t => H (cy x t)) = Th.M * (Ce (n % nx) (n / nx)).M * …
  simp only [av,div_eq_inv_mul,PF.mul]; /-> ⊢ … = Th.M * (Ce (n % nx) (n / nx)).M * ((Ce (n % nx) (n / nx)).M⁻¹ * (Th.M⁻¹ * (Ce (n % nx) (n / nx)).I fun x => Th.I fun t => H (cy x t))) -/ field_simp
def phi (k : ℕ) := stp fun n => ph k n/√Th.M
lemma phin (F : Facts) (k) : ∫ y,phi k y^2=nr k := by
  have M : 0<Th.M := okT.p
  refine ((HI.sum (range NN) fun n h => (CNi F h (continuous_const (y:=1))).mul ((ph k n/√Th.M)^2)).cg (fun y => ?_) (sum_congr rfl fun n h => ?_)).e
  --> y : Space  ⊢ ∑ i ∈ range NN, (ph k i / √Th.M) ^ 2 * (CN i).indicator (fun x => 1) y = phi k y ^ 2
  · rw [sq (phi k y),phi,stp,sum_mul]
    --> ⊢ … = ∑ i ∈ range NN, (CN i).indicator (fun x => ph k i / √Th.M) y * ∑ n ∈ range NN, (CN n).indicator (fun x => ph k n / √Th.M) y
    refine sum_congr rfl fun n h => ?_
    --> n : ℕ;  h : n ∈ range NN
    --> ⊢ (ph k n / √Th.M) ^ 2 * (CN n).indicator (fun x => 1) y = … * ∑ n ∈ range NN, (CN n).indicator (fun x => ph k n / √Th.M) y
    by_cases e : y∈CN n
    --> e : y ∈ CN n
    · rw [sum_eq_single_of_mem n h fun m a b => Set.indicator_of_notMem (fun c => b (CNu F a h c e)) _]; /-> ⊢ (ph k n / √Th.M) ^ 2 * (CN n).indicator (fun x => 1) y = (CN n).indicator (fun x => ph k n / √Th.M) y * (CN n).indicator (fun x => ph k n / √Th.M) y -/ simp [e,sq]
    --> e : y ∉ CN n
    · simp [e]
  --> n : ℕ;  h : n ∈ range NN
  --> ⊢ (ph k n / √Th.M) ^ 2 * (Th.M * ms n * av (Ce (n % nx) (n / nx)) fun x => av Th fun t => 1) = ph k n ^ 2 * ms n
  · have := CP F (ix F n) ((iz F).2 (mem_range.1 h))
    --> this : 0 < (Ce (n % nx) (n / nx)).M
    simp only [av,(PF.k _ _).e,div_pow,sq_sqrt M.le]; /-> ⊢ ph k n ^ 2 / Th.M * (Th.M * ms n * (1 * Th.M / Th.M * (Ce (n % nx) (n / nx)).M / (Ce (n % nx) (n / nx)).M)) = ph k n ^ 2 * ms n -/ field_simp
lemma oneb (F : Facts) {f : Space → ℝ} (s : Sm f) : 0≤(∫ y,0.4999*∑ k,fderiv ℝ f y (e3 k)^2+Vo y*f y^2)+∑ k∈range 4,(∫ y,phi k y*f y)^2 := by
  have c := s.c; have cd := s.cd; have M : 0<Th.M := okT.p
  --> c : Continuous f;  cd : Continuous (fderiv ℝ f)
  let H y := 0.4999*∑ k,fderiv ℝ f y (e3 k)^2+Vo y*f y^2
  have cH : Continuous H := by fun_prop
  have iH : Integrable H := ((s.k e3).const_mul _).add (s.w Vo_c)
  have d {g : ℝ → Space} {v t} (h : HasDerivAt g v t) : HasDerivAt (fun t => f (g t)) (fderiv ℝ f (g t) v) t := (s.df _).hasFDerivAt.comp_hasDerivAt t h
  have a := angular F (fun x t => f (cy x t)) (fun x t => fderiv ℝ f (cy x t) (cos t•e3 0+sin t•e3 1)) (fun x t => fderiv ℝ f (cy x t) (e3 2)) (fun x t => H (cy x t))
    (by unfold cy; fun_prop) (by unfold cy; fun_prop) (by unfold cy; fun_prop) (by unfold cy; /-> ⊢ Continuous (uncurry fun x t => H (x.1 • (cos t • e3 0 + sin t • e3 1) + x.2 • e3 2)) -/ fun_prop)
    (fun z t r => d ((((hasDerivAt_id' r).smul_const _).add_const (z•e3 2)).congr_deriv (one_smul _ _)))
    (fun r t z => d ((((hasDerivAt_id' z).smul_const _).const_add (r•(cos t•e3 0+sin t•e3 1))).congr_deriv (one_smul _ _)))
    (fun x t => fderiv ℝ f (cy x t) ((-sin t)•e3 0+cos t•e3 1)) (by unfold cy; /-> ⊢ Continuous (uncurry fun x t => (fderiv ℝ f (x.1 • (cos t • e3 0 + sin t • e3 1) + x.2 • e3 2)) (-sin t • e3 0 + cos t • e3 1)) -/ fun_prop)
    (fun x t => (d (g:=cy x) (((((hasDerivAt_cos t).smul_const (e3 0)).add ((hasDerivAt_sin t).smul_const (e3 1))).const_smul x.1).add_const (x.2•e3 2))).congr_deriv (map_smul _ _ _))
    (fun x => by simp [cy]) fun i h j x m t => by
      --> i : ℕ;  h : i < nx;  j : ℕ;  x : ℝ × ℝ;  m : x ∈ (Ce i j).S;  t : ℝ
      --> ⊢ en 0 i j x (f (cy x t)) ((fderiv ℝ f (cy x t)) (cos t • e3 0 + sin t • e3 1)) ((fderiv ℝ f (cy x t)) (e3 2)) + 0.4999 * (fderiv ℝ f (cy x t)) (-sin t • e3 0 + cos t • e3 1) ^ 2 ≤ H (cy x t)
      have v := (cellV i j x.1 x.2 _ (cyr x t) (by simp [cye]) (F.2.2.1.1 i h).1 m.1.1 m.1.2 m.2.1 m.2.2).2
      --> v : cf i j 0 + el i j (cf i j) x.1 x.2 ≤ Vo (cy x t) + mu
      simp only [H,en,u0,map_add,map_smul,smul_eq_mul,Fin.sum_univ_three,Nat.cast_zero]
      linear_combination f (cy x t)^2*v+0.4999*(fderiv ℝ f (cy x t) (e3 0)^2+fderiv ℝ f (cy x t) (e3 1)^2)*cos_sq_add_sin_sq t
  --> a : 0 ≤ (∑ n ∈ range NN, (Ce (n % nx) (n / nx)).I fun x => Th.I fun t => H (cy x t)) + Th.M * ∑ k ∈ range 4, (∑ n ∈ range NN, pm 0 n k * av (Ce (n % nx) (n / nx)) fun x => av Th fun t => f (cy x t)) ^ 2
  refine a.trans (add_le_add ?_ (le_of_eq ?_))
  --> ⊢ (∑ n ∈ range NN, (Ce (n % nx) (n / nx)).I fun x => Th.I fun t => H (cy x t)) ≤ ∫ (y : Space), …
  · have m := (range NN).measurableSet_biUnion (f:=CN) fun n _ => CSm _ _
    --> m : MeasurableSet (⋃ b ∈ range NN, CN b)
    simp only [←cyl _ _ (F.2.2.1.1 _ (ix F _)).1 cH]
    --> ⊢ ∑ x ∈ range NN, ∫ (y : Space) in CS (x % nx) (x / nx), H y ≤ …
    change _≤∫ y,H y
    --> ⊢ ∑ x ∈ range NN, ∫ (y : Space) in CS (x % nx) (x / nx), H y ≤ ∫ (y : Space), H y
    rw [←integral_add_compl m iH,integral_biUnion_finset _ (fun n _ => CSm _ _) (fun n a m b e => Set.disjoint_left.2 fun y c d => e (CNu F a b c d)) fun _ _ => iH.integrableOn]
    --> ⊢ … ≤ ∑ i ∈ range NN, ∫ (x : Space) in CS (i % nx) (i / nx), H x ∂volume + ∫ (x : Space) in (⋃ b ∈ range NN, CN b)ᶜ, H x ∂volume
    exact le_add_of_nonneg_right (setIntegral_nonneg m.compl fun y h => by have := outside F y h; simp only [H]; /-> y : Space;  h : y ∈ (⋃ b ∈ range NN, CN b)ᶜ;  this : 0 ≤ Vo y  ⊢ 0 ≤ 0.4999 * ∑ k, (fderiv ℝ f y) (e3 k) ^ 2 + Vo y * f y ^ 2 -/ positivity)
  --> ⊢ Th.M * ∑ k ∈ range 4, (∑ n ∈ range NN, pm 0 n k * av (Ce (n % nx) (n / nx)) fun x => av Th fun t => f (cy x t)) ^ 2 = …
  · rw [mul_sum]; refine sum_congr rfl fun k _ => ?_
    --> k : ℕ;  x✝ : k ∈ range 4  ⊢ Th.M * … = (∫ (y : Space), phi k y * f y) ^ 2
    rw [←sq_sqrt M.le,←mul_pow,mul_sum]; congr 1
    --> ⊢ ∑ i ∈ range NN, √Th.M * (pm 0 i k * av (Ce (i % nx) (i / nx)) fun x => av Th fun t => f (cy x t)) = ∫ (y : Space), phi k y * f y
    refine ((HI.sum (range NN) fun n h => (CNi F h c).mul (ph k n/√Th.M)).cg (fun y => ?_) (sum_congr rfl fun n h => ?_)).e.symm
    --> y : Space  ⊢ ∑ i ∈ range NN, ph k i / √Th.M * (CN i).indicator f y = phi k y * f y
    · rw [phi,stp,sum_mul]; /-> ⊢ … = ∑ i ∈ range NN, (CN i).indicator (fun x => ph k i / √Th.M) y * f y -/ exact sum_congr rfl fun n _ => by by_cases e : y∈CN n <;> simp [e]
    --> n : ℕ;  h : n ∈ range NN
    --> ⊢ ph k n / √Th.M * (Th.M * ms n * av (Ce (n % nx) (n / nx)) fun x => av Th fun t => f (cy x t)) = √Th.M * (pm 0 n k * av (Ce (n % nx) (n / nx)) fun x => av Th fun t => f (cy x t))
    · rw [pm,if_pos rfl]; generalize av (Ce _ _) _=w
      --> w : ℝ  ⊢ ph k n / √Th.M * (Th.M * ms n * w) = √Th.M * (ph k n * ms n * w)
      linear_combination ph k n*ms n*w*div_sqrt (x:=Th.M)
lemma lowE (F : Facts) {ψ} (h : (Mo (2.5,5.5)).IsState ψ) : -34.6137≤(Mo (2.5,5.5)).energy ψ := by
  have s := stSm h
  --> s : Sm ψ
  have v (i : Fin 9) := (s.w (W:=fun x => Vo (x i)) (by fun_prop)).hI
  --> v : ∀ (i : Fin 9), HI (fun x => Vo (x i) * ψ x ^ 2) (∫ (x : Fin 9 → Space), Vo (x i) * ψ x ^ 2)
  have a := sum_nonneg (s:=univ) fun i _ => fib ((((s.ki i).hI.mul 0.4999).add (v i)).add (HI.sum (range 4) fun k _ => ((Pr_n (φ:=phi k) (stpn _) s.nice i).i2 s.nice).hI)) i fun x => by
    --> i : Fin 9;  x✝ : i ∈ univ;  x : Fin 9 → Space
    --> ⊢ 0 ≤ ∫ (y : Space), 0.4999 * Ki ψ i (update x i y) + Vo (update x i y i) * ψ (update x i y) ^ 2 + ∑ i_1 ∈ range 4, Pr (phi i_1) ψ i (update x i y) * ψ (update x i y)
    have t := s.sl x i
    --> t : Sm fun y => ψ (update x i y)
    refine (oneb F t).trans_eq (((((t.k e3).hI.mul 0.4999).add (t.w Vo_c).hI).i.hI.add (HI.sum (range 4) fun k _ => Pr_t (φ:=phi k) (stpn _) s i x)).cg (fun y => ?_) rfl).e.symm
    --> y : Space
    --> ⊢ 0.4999 * ∑ k, (fderiv ℝ (fun y => ψ (update x i y)) y) (e3 k) ^ 2 + Vo y * ψ (update x i y) ^ 2 + … = 0.4999 * Ki ψ i (update x i y) + Vo (update x i y i) * ψ (update x i y) ^ 2 + ∑ i_1 ∈ range 4, Pr (phi i_1) ψ i (update x i y) * ψ (update x i y)
    simp only [Ki,s.sld,update_self]
  --> a : 0 ≤ ∑ i, (((0.4999 * ∫ (x : Cf), Ki ψ i x) + ∫ (x : Fin 9 → Space), Vo (x i) * ψ x ^ 2) + ∑ i_1 ∈ range 4, ∫ (x : Cf), Pr (phi i_1) ψ i x * ψ x)
  have b := sum_le_sum (s:=range 4) fun k m => pauli (φ:=phi k) (stpn _) (by rw [phin F]; exact F.2.2.2.2.2.2.2.1 k (mem_range.1 m)) h
  --> b : ∑ i ∈ range 4, ∑ i_1, ∫ (x : Cf), Pr (phi i) ψ i_1 x * ψ x ≤ ∑ i ∈ range 4, 2 * ∫ (y : Space), phi i y ^ 2
  rw [sum_comm] at b
  --> b : ∑ y, ∑ x ∈ range 4, ∫ (x_1 : Cf), Pr (phi x) ψ y x_1 * ψ x_1 ≤ ∑ i ∈ range 4, 2 * ∫ (y : Space), phi i y ^ 2
  simp only [sum_add_distrib,←mul_sum,phin F] at a b
  --> a : 0 ≤ ((0.4999 * ∑ i, ∫ (x : Cf), Ki ψ i x) + ∑ x, ∫ (x_1 : Fin 9 → Space), Vo (x_1 x) * ψ x_1 ^ 2) + ∑ x, ∑ i ∈ range 4, ∫ (x_1 : Cf), Pr (phi i) ψ x x_1 * ψ x_1
  --> b : ∑ y, ∑ x ∈ range 4, ∫ (x_1 : Cf), Pr (phi x) ψ y x_1 * ψ x_1 ≤ 2 * ∑ i ∈ range 4, nr i
  have c := ((HI.sum univ fun i _ => v i).add (s.sq.hI.mul (3.6+4/5.5+9*mu-∑ k∈range 12,wt k*ct k/2))).le (s.w (WS_c (2.5,5.5))).hI fun x => by
    --> x : Fin 9 → Space
    --> ⊢ ∑ i, Vo (x i) * ψ x ^ 2 + (3.6 + 4 / 5.5 + 9 * mu - ∑ k ∈ range 12, wt k * ct k / 2) * ψ x ^ 2 ≤ WS (2.5, 5.5) x * ψ x ^ 2
    rw [←sum_mul,←add_mul]; refine mul_le_mul_of_nonneg_right ?_ (sq_nonneg _)
    --> ⊢ ∑ i, Vo (x i) + (3.6 + 4 / 5.5 + 9 * mu - ∑ k ∈ range 12, wt k * ct k / 2) ≤ WS (2.5, 5.5) x
    rw [WS,NR_eq (by norm_num) (by norm_num)]
    --> ⊢ … ≤ ∑ i, (∑ j < i, sf (x i - x j) - VN (2.5, 5.5) (x i)) + (4 / 2.5 + 4 / 5.5 + 16 / (2.5 + 5.5))
    simp only [Vo,sum_sub_distrib,sum_const,card_univ,Fintype.card_fin,nsmul_eq_mul]
    --> ⊢ ∑ x_1, ∑ k ∈ range 12, vs k (x x_1) - ∑ x_1, VN (2.5, 5.5) (x x_1) - ↑9 * mu + … ≤ ∑ x_1, ∑ j < x_1, sf (x x_1 - x j) - ∑ x_1, VN (2.5, 5.5) (x x_1) + …
    linear_combination meanf F x
  --> c : (∑ i, ∫ (x : Fin 9 → Space), Vo (x i) * ψ x ^ 2) + (3.6 + 4 / 5.5 + 9 * mu - ∑ k ∈ range 12, wt k * ct k / 2) * ∫ (x : Fin 9 → Space), ψ x ^ 2 ≤ ∫ (x : Fin 9 → Space), WS (2.5, 5.5) x * ψ x ^ 2
  rw [h.2.2.2] at c
  --> c : (∑ i, ∫ (x : Fin 9 → Space), Vo (x i) * ψ x ^ 2) + (3.6 + 4 / 5.5 + 9 * mu - ∑ k ∈ range 12, wt k * ct k / 2) * 1 ≤ ∫ (x : Fin 9 → Space), WS (2.5, 5.5) x * ψ x ^ 2
  linarith [(abs_le.1 (soft s (2.5,5.5))).1,Kp ψ,F.2.2.2.2.2.2.2.2.1]
lemma both (F : Facts) (E : ℝ) (e : -29.61<E) : -34.6137≤ quantity ∧ quantity≤E := by
  have U := upall F fun n h => (F.2.2.2.2.2.2.2.2.2.2.2.2.1.2 n h).trans_lt e
  --> U : ∀ (h : ℝ), 2.5 ≤ h → h ≤ 5.5 → Up (h, 8 - h) E
  have l : -34.6137≤ energyAt (2.5,5.5) := by
    obtain ⟨f,h,-⟩ := U 2.5 le_rfl (by norm_num)
    --> f : (Fin 9 → Space) → ℝ;  h : (Mo (2.5, 8 - 2.5)).IsState f
    rw [show (8-2.5:ℝ)=5.5 by norm_num] at h
    --> h : (Mo (2.5, 5.5)).IsState f
    exact le_csInf ⟨_,f,h,rfl⟩ (by rintro _ ⟨g,k,rfl⟩; /-> g : (Fin 9 → Space) → ℝ;  k : g ∈ {ψ | (molecule 9 5 [(4, !₂[0, 0, -(2.5, 5.5).1]), (1, !₂[0, 0, 0]), (4, !₂[0, 0, (2.5, 5.5).2])]).IsState ψ}  ⊢ -34.6137 ≤ (molecule 9 5 [(4, !₂[0, 0, -(2.5, 5.5).1]), (1, !₂[0, 0, 0]), (4, !₂[0, 0, (2.5, 5.5).2])]).energy g -/ exact lowE F k)
  let S := {h | JoinedIn {x∈{r : ℝ×ℝ | 0< r.1 ∧ 0< r.2} | energyAt x≤ h} (2.5,5.5) (5.5,2.5)}
  have b : ∀ h∈S,-34.6137≤ h := fun h k => l.trans (JoinedIn.source_mem k).2
  have m : E∈S := by
    refine JoinedIn.ofLine (f:=fun t : ℝ => (2.5+3*t,8-(2.5+3*t))) (by fun_prop) (by norm_num) (by norm_num) ?_
    --> ⊢ (fun t => (2.5 + 3 * t, 8 - (2.5 + 3 * t))) '' unitInterval ⊆ {x | x ∈ {r | 0 < r.1 ∧ 0 < r.2} ∧ energyAt x ≤ E}
    rintro _ ⟨t,⟨_,_⟩,rfl⟩
    --> t : ℝ;  left✝ : 0 ≤ t;  right✝ : t ≤ 1
    --> ⊢ (fun t => (2.5 + 3 * t, 8 - (2.5 + 3 * t))) t ∈ {x | x ∈ {r | 0 < r.1 ∧ 0 < r.2} ∧ energyAt x ≤ E}
    exact ⟨⟨by dsimp only; linarith,by dsimp only; linarith⟩,(U _ (by linarith) (by linarith)).le⟩
  exact ⟨le_csInf ⟨E,m⟩ b,csInf_le ⟨_,b⟩ m⟩
end

theorem main : Facts → Claim (-34.613701) ∧ ¬Claim (-29.609998) := by
  intro F
  --> F : Facts
  obtain ⟨a,b⟩ := both F (-29.609999) (by norm_num)
  --> a : -34.6137 ≤ quantity;  b : quantity ≤ -29.609999
  unfold Claim
  --> ⊢ -34.613701 ≤ quantity ∧ ¬-29.609998 ≤ quantity
  exact ⟨by linarith,fun h => by linarith⟩
```
